# The best site for a beryllium atom on BeC: bounds proved in Lean

## Problem

I want rigorous lower and upper bounds on the infimum of the ground-state energy of BeC (10 electrons) together with a beryllium atom, in hartree, over all positions of the added nucleus. The other nuclei stay at the positions that the Lean file below lists in bohr. The Hamiltonian is the nonrelativistic Coulomb one, with point nuclei clamped at each geometry, and the energy includes their repulsion.

## Result

The exact value is between -77.7446 and -66.9789. The bounds differ by 14% of the size of the lower one.

## The claim in Lean 4

```lean
import Mathlib

open MeasureTheory

abbrev Space := EuclideanSpace ℝ (Fin 3)

/-- `N` quantum particles: their masses, their potential energy, and a condition on their wave function. -/
structure Particles (N : ℕ) where
  mass : Fin N → ℝ
  potential : (Fin N → Space) → ℝ
  Allowed : ((Fin N → Space) → ℝ) → Prop

def Particles.IsState {N : ℕ} (S : Particles N) (ψ : (Fin N → Space) → ℝ) : Prop :=
  ContDiff ℝ (⊤ : ℕ∞) ψ ∧ HasCompactSupport ψ ∧ S.Allowed ψ ∧ ∫ x, ψ x ^ 2 = 1

noncomputable def kinetic {N : ℕ} (mass : Fin N → ℝ) (ψ : (Fin N → Space) → ℝ)
    (x : Fin N → Space) : ℝ :=
  ∑ i, ∑ k, fderiv ℝ ψ x (Pi.single i (EuclideanSpace.single k 1)) ^ 2 / (2 * mass i)

noncomputable def Particles.energy {N : ℕ} (S : Particles N) (ψ : (Fin N → Space) → ℝ) : ℝ :=
  ∫ x, (kinetic S.mass ψ x + S.potential x * ψ x ^ 2)

noncomputable def Particles.groundEnergy {N : ℕ} (S : Particles N) : ℝ :=
  sInf (S.energy '' {ψ | S.IsState ψ})

/-- The Pauli principle for electrons, of which the first `up` have spin up and the rest spin down. -/
def Pauli {N : ℕ} (up : ℕ) (ψ : (Fin N → Space) → ℝ) : Prop :=
  ∀ i j : Fin N, i ≠ j → (i.val < up ↔ j.val < up) → ∀ x, ψ (x ∘ Equiv.swap i j) = -ψ x

/-- The Coulomb energy of electrons at `x`, among nuclei given as (charge, position). -/
noncomputable def coulomb {N : ℕ} (nuclei : List (ℝ × Space)) (x : Fin N → Space) : ℝ :=
  ∑ i, ((∑ j ∈ Finset.Iio i, 1 / ‖x i - x j‖) - (nuclei.map fun n => n.1 / ‖x i - n.2‖).sum)

/-- The Coulomb repulsion of the nuclei, with each pair counted once. -/
noncomputable def nuclearRepulsion : List (ℝ × Space) → ℝ
  | [] => 0
  | n :: rest => (rest.map fun m => n.1 * m.1 / ‖n.2 - m.2‖).sum + nuclearRepulsion rest

/-- `N` electrons, `up` of them with spin up, among fixed nuclei. -/
noncomputable def molecule (N up : ℕ) (nuclei : List (ℝ × Space)) : Particles N where
  mass _ := 1
  potential x := coulomb nuclei x + nuclearRepulsion nuclei
  Allowed := Pauli up

/-- The same particles, with a further condition on their wave function. -/
def Particles.restrict {N : ℕ} (S : Particles N) (P : ((Fin N → Space) → ℝ) → Prop) : Particles N :=
  { S with Allowed := fun ψ => S.Allowed ψ ∧ P ψ }

/-- The same particles, with `V` added to their potential energy. -/
def Particles.perturb {N : ℕ} (S : Particles N) (V : (Fin N → Space) → ℝ) : Particles N :=
  { S with potential := fun x => S.potential x + V x }

/-- The energy levels, by the min-max principle. They are counted from 0, with multiplicity. -/
noncomputable def Particles.level {N : ℕ} (S : Particles N) (k : ℕ) : ℝ :=
  sInf {E | ∃ ψ : Fin (k + 1) → (Fin N → Space) → ℝ, ∀ c : Fin (k + 1) → ℝ, ∑ a, c a ^ 2 = 1 →
    S.IsState (∑ a, c a • ψ a) ∧ S.energy (∑ a, c a • ψ a) ≤ E}

noncomputable def mean {N : ℕ} (f ψ : (Fin N → Space) → ℝ) : ℝ :=
  ∫ x, f x * ψ x ^ 2

/-- The value of `A` in the ground state, or its least value if there are several: the lower limit of
`A ψ` as the energy of `ψ` tends to the lowest. -/
noncomputable def Particles.groundValue {N : ℕ} (S : Particles N) (A : ((Fin N → Space) → ℝ) → ℝ) : ℝ :=
  sSup {a | ∃ ε > 0, ∀ ψ, S.IsState ψ → S.energy ψ ≤ S.groundEnergy + ε → a ≤ A ψ}

noncomputable def nuclei : List (ℝ × Space) :=
  [(6, !₂[0, 0, -1.24]), (4, !₂[0, 0, 1.86])]

noncomputable def quantity : ℝ :=
  sInf ((fun p => (molecule 14 7 ((4, p) :: nuclei)).groundEnergy) '' {p | ∀ n ∈ nuclei, p ≠ n.2})

def Claim (bound : ℝ) : Prop :=
  bound ≤ quantity
```

## Numerical facts

These assertions were checked in ball arithmetic. The proof assumes them, as the proposition `Facts` about exact real numbers, with their definitions in the namespace `Numerics`. A body of `...` stands for an array in the certificate.

```python
bits = 128
# Solid harmonics up to degree 5
def Yl(a: Nat) -> Nat: ...
def Yn(a: Nat) -> Nat: ...
def Yc(a: Nat, h: Nat) -> Real: ...
def Ye(a: Nat, h: Nat, k: Nat) -> Nat: ...
def df(n: Nat) -> Real: return 1 if n==0 else 0 if n==1 else (n-1)*df(n-2)
def smom(i: Nat, j: Nat, k: Nat) -> Real: return df(i)*df(j)*df(k)*(10395/df(i+j+k+2)) if (i+j+k)%2==0 else 0
def YM(a: Nat, i: Nat, j: Nat, k: Nat) -> Real: return sum(Yc(a,h)*smom(Ye(a,h,0)+i,Ye(a,h,1)+j,Ye(a,h,2)+k)  for h in range(Yn(a)) )
@table(36,36)
def YG(a: Nat, b: Nat) -> Real: return sum(Yc(b,h)*YM(a,Ye(b,h,0),Ye(b,h,1),Ye(b,h,2))  for h in range(Yn(b)) )
def Yq(a: Nat, h: Nat) -> Real: return Yc(a,h)/sqrt(4*pi/10395*YG(a,a))
def ind(a: Nat, b: Nat, c: Nat, z: Nat) -> Real: return 1 if z==a*36+b*6+c else 0
def lapc(a: Nat, b: Nat, c: Nat, z: Nat) -> Real: return a*(a-1)*ind(a-2,b,c,z)+b*(b-1)*ind(a,b-2,c,z)+c*(c-1)*ind(a,b,c-2,z)
assert all(Yl(a)<6 and 0<YG(a,a) and all(a==b or YG(a,b)==0  for b in range(36) ) and all(Ye(a,h,0)+Ye(a,h,1)+Ye(a,h,2)==Yl(a)  for h in range(Yn(a)) ) and all(sum(Yc(a,h)*lapc(Ye(a,h,0),Ye(a,h,1),Ye(a,h,2),z)  for h in range(Yn(a)) )==0  for z in range(216) )  for a in range(36) ) and Yl(36)==6
assert all(6<=i+j+k or sum(YM(a,i,j,k)**2*(1330560/YG(a,a))  for a in range(36) )==1330560*smom(i+i,j+j,k+k)  for i in range(6)  for j in range(6)  for k in range(6) )
# Atoms: c is a parameter class, A an atom
def NC() -> Nat: ...
def NU() -> Nat: ...
def NF() -> Nat: ...
def NT() -> Nat: ...
def NR() -> Nat: ...
def lmu(c: Nat) -> Real: ...
def lut(c: Nat, A: Nat, e: Nat) -> Real: ...
def luc(c: Nat, A: Nat, e: Nat) -> Real: ...
def nf(c: Nat) -> Nat: ...
def fy(c: Nat, i: Nat) -> Nat: ...
def nb(c: Nat, k: Nat, l: Nat) -> Nat: ...
def lbe(c: Nat, A: Nat, k: Nat, l: Nat, m: Nat) -> Real: ...
def bc(c: Nat, A: Nat, k: Nat, i: Nat, m: Nat) -> Real: ...
@table(NC())
def mu(c: Nat) -> Real: return exp(lmu(c))
@table(NC(),3,NU())
def ut(c: Nat, A: Nat, e: Nat) -> Real: return exp(lut(c,A,e))
@table(NC(),3,NU())
def uc(c: Nat, A: Nat, e: Nat) -> Real: return exp(luc(c,A,e))
def Uc(c: Nat, A: Nat, u: Real) -> Real: return sum(uc(c,A,e)*exp(-ut(c,A,e)*u)  for e in range(NU()) )
@table(NC(),3,2,6,80)
def be(c: Nat, A: Nat, k: Nat, l: Nat, m: Nat) -> Real: return exp(lbe(c,A,k,l,m))
# Radial sums of kind k: phi, chi, K phi, K chi, U phi, U phi - K chi
def tn0(c: Nat, k: Nat, l: Nat) -> Nat: return nb(c,k,l) if k<2 else nb(c,k-2,l)*2 if k<4 else NU()*nb(c,0,l)
def te0(c: Nat, A: Nat, k: Nat, l: Nat, m: Nat) -> Real: return be(c,A,k,l,m) if k<2 else be(c,A,k-2,l,m//2) if k<4 else ut(c,A,m//nb(c,0,l))+be(c,A,0,l,m%nb(c,0,l))
def tp0(k: Nat, m: Nat) -> Nat: return 0 if k<2 else m%2 if k<4 else 0
def tc0(c: Nat, A: Nat, k: Nat, l: Nat, i: Nat, m: Nat) -> Real: return bc(c,A,k,i,m) if k<2 else bc(c,A,k-2,i,m//2)*(be(c,A,k-2,l,m//2)*(2*l+3)+mu(c) if m%2==0 else -2*be(c,A,k-2,l,m//2)**2) if k<4 else uc(c,A,m//nb(c,0,l))*bc(c,A,0,i,m%nb(c,0,l))
def tn(c: Nat, k: Nat, l: Nat) -> Nat: return tn0(c,k,l) if k<5 else tn0(c,4,l)+tn0(c,3,l)
def te(c: Nat, A: Nat, k: Nat, l: Nat, m: Nat) -> Real: return te0(c,A,k,l,m) if k<5 else te0(c,A,4,l,m) if m<tn0(c,4,l) else te0(c,A,3,l,m-tn0(c,4,l))
def tp(c: Nat, k: Nat, l: Nat, m: Nat) -> Nat: return tp0(k,m) if k<5 else tp0(4,m) if m<tn0(c,4,l) else tp0(3,m-tn0(c,4,l))
def tc(c: Nat, A: Nat, k: Nat, l: Nat, i: Nat, m: Nat) -> Real: return tc0(c,A,k,l,i,m) if k<5 else tc0(c,A,4,l,i,m) if m<tn0(c,4,l) else -tc0(c,A,3,l,i,m-tn0(c,4,l))
@table(10)
def rm0(n: Nat) -> Real: return df(2*n)*sqrt(pi)/2/real(2)**n
def rm(n: Nat, p: Real) -> Real: return rm0(n)/(p**n*sqrt(p))
def kl(q: Nat) -> Nat: return 2 if q<2 else q+1
def kr(q: Nat) -> Nat: return 0 if q%3==0 else 1 if q<4 else 5
@table(NC(),3,5,NF(),NT())
def RH(c: Nat, A: Nat, q: Nat, j: Nat, m: Nat) -> Real:
    l=Yl(fy(c,j))
    def go(a: Real, p: Nat) -> Real: return sum(tc(c,A,kr(q),l,j,z)*rm(l+1+p+tp(c,kr(q),l,z),a+te(c,A,kr(q),l,z))  for z in range(tn(c,kr(q),l)) )
    return go(te(c,A,kl(q),l,m),tp(c,kl(q),l,m)) if m<tn(c,kl(q),l) else 0
@table(NC(),3,5,NF(),NF())
def RG(c: Nat, A: Nat, q: Nat, i: Nat, j: Nat) -> Real: return sum(tc(c,A,kl(q),Yl(fy(c,i)),i,m)*RH(c,A,q,j,m)  for m in range(tn(c,kl(q),Yl(fy(c,i)))) ) if fy(c,i)==fy(c,j) else 0
@table(NC(),3,NF(),NF())
def KX(c: Nat, A: Nat, i: Nat, j: Nat) -> Real: return RG(c,A,1,i,j)-sum(RG(c,A,3,j,k)*RG(c,A,0,i,k)  for k in range(nf(c)) )
@table(NC(),3,NF(),NF())
def Rs(c: Nat, A: Nat, i: Nat, j: Nat) -> Real: return (RG(c,A,2,i,j)-sum(RG(c,A,3,j,k)*RG(c,A,1,k,i)  for k in range(nf(c)) )-sum(RG(c,A,3,i,k)*KX(c,A,k,j)  for k in range(nf(c)) ))/0.9+RG(c,A,4,i,j)/(0.1*mu(c))
def eps(c: Nat, A: Nat) -> Real: ...
def gm1(c: Nat, A: Nat) -> Real: ...
def gm2(c: Nat, A: Nat) -> Real: ...
def tt(c: Nat, A: Nat) -> Real: ...
def nv(c: Nat, A: Nat, i: Nat) -> Real: ...
def nn(c: Nat, A: Nat) -> Nat: ...
def ny(c: Nat, A: Nat, j: Nat) -> Nat: ...
def nk(c: Nat, A: Nat, j: Nat) -> Nat: ...
def CC(c: Nat, A: Nat, j: Nat, i: Nat) -> Real: ...
def rg(c: Nat, A: Nat, l: Nat, k: Nat) -> Real: ...
def ry(c: Nat, A: Nat, l: Nat, k: Nat) -> Real: ...
def rj(c: Nat, A: Nat, l: Nat, k: Nat) -> Real: ...
def rz(c: Nat, A: Nat, l: Nat, k: Nat) -> Real: return ry(c,A,l,k+1)+rj(c,A,l,k)
def rsl(c: Nat, A: Nat, l: Nat, k: Nat) -> Real: return (rz(c,A,l,k)-ry(c,A,l,k))/(rg(c,A,l,k+1)-rg(c,A,l,k))
@table(NC(),3,7,NR()+1)
def Ug(c: Nat, A: Nat, l: Nat, k: Nat) -> Real: return Uc(c,A,rg(c,A,l,k)**2)
def ea(c: Nat, A: Nat) -> Real: return (1+1/tt(c,A))*(eps(c,A)+gm1(c,A))+gm2(c,A)
@table(NC(),3,NF(),NF())
def CH(c: Nat, A: Nat, l: Nat, i: Nat) -> Real: return sum(CC(c,A,l,j)*(RG(c,A,3,i,j)-eps(c,A)*RG(c,A,0,i,j)-Rs(c,A,i,j)/gm1(c,A))  for j in range(nf(c)) )
assert all(rg(c,A,Yl(a),0)==0  for c in range(NC())  for A in range(3)  for a in range(37) ) and all(0<eps(c,A) and 0<gm1(c,A) and 0<gm2(c,A) and 0<tt(c,A) and all(Ug(c,A,Yl(a),NR())<=eps(c,A)*mu(c)  for a in range(37) ) and all(fy(c,i)<36  for i in range(nf(c)) ) and all(ry(c,A,Yl(a),NR())<=0 and all(0<=rg(c,A,Yl(a),k) and rg(c,A,Yl(a),k)<rg(c,A,Yl(a),k+1) and (rj(c,A,Yl(a),k)<=0 or a<36 and sum(1 if ny(c,A,j)==a and nk(c,A,j)==k else 0  for j in range(nn(c,A)) )!=0) and 2*rg(c,A,Yl(a),k+1)**2*Ug(c,A,Yl(a),k)/eps(c,A)<=real(Yl(a))*(real(Yl(a))+1)+2*mu(c)*rg(c,A,Yl(a),k)**2+min(ry(c,A,Yl(a),k)-ry(c,A,Yl(a),k)**2+rg(c,A,Yl(a),k)*rsl(c,A,Yl(a),k),rz(c,A,Yl(a),k)-rz(c,A,Yl(a),k)**2+rg(c,A,Yl(a),k+1)*rsl(c,A,Yl(a),k))  for k in range(NR()) )  for a in range(37) ) and psd(nn(c,A),lambda k,l: sum(CC(c,A,k,i)*CH(c,A,l,i)  for i in range(nf(c)) )-(0.000000001 if k==l else 0)) and psd(nf(c),lambda i,j: (tt(c,A)*tt(c,A)/nv(c,A,i) if i==j else 0)-tt(c,A)*RG(c,A,3,i,j)-Rs(c,A,i,j)/gm2(c,A))  for c in range(NC())  for A in range(3) )
# Smeared charges and the screened potentials
def lq(c: Nat, A: Nat, k: Nat) -> Real: ...
def lsq(c: Nat, A: Nat, k: Nat) -> Real: ...
def si(c: Nat) -> Real: ...
def sw(c: Nat, A: Nat, k: Nat) -> Real: ...
def sig(c: Nat) -> Real: ...
def e0(c: Nat) -> Real: ...
def gh(c: Nat) -> Real: ...
def pg0(k: Nat) -> Real: ...
def NP() -> Nat: ...
def NS() -> Nat: ...
def LB() -> Real: ...
@table(NC(),3,4)
def qq(c: Nat, A: Nat, k: Nat) -> Real: return exp(lq(c,A,k))
@table(NC(),3,4)
def qs(c: Nat, A: Nat, k: Nat) -> Real: return exp(lsq(c,A,k))
def cb(s: Real, u: Real) -> Real: return 1/sqrt(u)*erf(sqrt(u)/sqrt(s)) if 0.0000001<u else 2/sqrt(pi*s)*boys(0,u/s)
def zc(A: Nat) -> Real: return 6 if A==0 else 4
@table(NP()+1)
def pg(k: Nat) -> Real: return pg0(k//NS())+(pg0(k//NS()+1)-pg0(k//NS()))*(k%NS())/NS()
def mj(c: Nat) -> Real: return 1/(1-2.83*sig(c))
def kin(c: Nat) -> Real: return 1+sig(c)**2*(2*mj(c)+1.3*mj(c)**2)
@table(NC())
def kf(c: Nat) -> Real: return (1-24*gh(c))/kin(c)
def VS(c: Nat, A: Nat, s: Real, u: Real) -> Real: return cb(s+s,0)/2-cb(si(c)+si(c),0)/2-sum(qq(c,A,k)*cb(s+qs(c,A,k),u)  for k in range(4) )
assert 0<pg(0) and 0<pg(NP()) and all(0<si(c) and 0<=sig(c) and 2.83*sig(c)<1 and 0<=gh(c) and 0<=kf(c) and 0<=e0(c) and all(sum(qq(c,A,k)  for k in range(4) )<=zc(A) and zc(A)*pg(0)<=gh(c) and zc(A)/pg(NP())<=e0(c) and all(0<pg(k) and 0<sw(c,A,k//NS()) and sw(c,A,k//NS())<=si(c) and zc(A)/pg(k)+VS(c,A,sw(c,A,k//NS()),pg(k+1)**2)<=kf(c)*Uc(c,A,pg(k+1)**2*(1+2*sig(c)**2))+e0(c)+gh(c)/pg(k+1)**2  for k in range(NP()) )  for A in range(3) )  for c in range(NC()) )
# One-dimensional Gaussian integrals
def os0(i: Nat, x: Real, s: Real) -> Real: return 1 if i==0 else x if i==1 else x*os0(i-1,x,s)+s*(i-1)*os0(i-2,x,s)
def os(i: Nat, j: Nat, x: Real, y: Real, s: Real) -> Real: return os0(j,y,s) if i==0 else os0(i,x,s) if j==0 else x*os(i-1,j,x,y,s)+s*(j*os(i-1,j-1,x,y,s) if i==1 else (i-1)*os(i-2,j,x,y,s)+j*os(i-1,j-1,x,y,s))
def pre(a: Real, X: Real, b: Real, Y: Real, t: Real, C: Real) -> Real: return exp(-(a*b*(X-Y)**2+a*t*(X-C)**2+b*t*(Y-C)**2)/(a+b+t))*sqrt(pi/(a+b+t))
def off(a: Real, X: Real, b: Real, Y: Real, t: Real, C: Real) -> Real: return (b*(Y-X)+t*(C-X))/(a+b+t)
def dn(d: Nat) -> Nat: return 1 if d==0 else 3
def dw(d: Nat, i: Nat, z: Nat) -> Nat: return i if z==0 else i+2 if z==1 else i-2
def dc(d: Nat, m: Real, i: Nat, a: Real, z: Nat) -> Real: return 1 if d==0 else a*(2*i+1)+m/3 if z==0 else -2*a**2 if z==1 else -real(i*(i-1))/2
def Z1(d: Nat, e: Nat, m: Real, i: Nat, a: Real, X: Real, j: Nat, b: Real, Y: Real) -> Real:
    x=off(a,X,b,Y,0,0)
    y=off(b,Y,a,X,0,0)
    s=1/(2*(a+b+0))
    return pre(a,X,b,Y,0,0)*sum(dc(d,m,i,a,z)*sum(dc(e,m,j,b,w)*os(dw(d,i,z),dw(e,j,w),x,y,s)  for w in range(dn(e)) )  for z in range(dn(d)) )
def cen(k: Nat, v: Real, A: Nat) -> Real: return (-1.24 if k==2 else 0) if A==0 else (1.86 if k==2 else 0) if A==1 else v
# Hartree-Fock trial state
def hn() -> Nat: ...
def hl(p: Nat) -> Real: ...
def hx(p: Nat, k: Nat) -> Real: ...
def hp(k: Nat) -> Real: ...
def h0(o: Nat, p: Nat) -> Real: ...
@table(hn())
def ha(p: Nat) -> Real: return exp(hl(p))
def hs(p: Nat, q: Nat) -> Real: return 1/(ha(p)+ha(q))
@table(hn(),hn(),3)
def hP(p: Nat, q: Nat, k: Nat) -> Real: return (ha(p)*hx(p,k)+ha(q)*hx(q,k))/(ha(p)+ha(q))
@table(hn(),hn())
def hS(p: Nat, q: Nat) -> Real: return exp(-(ha(p)*ha(q)/(ha(p)+ha(q)))*sum((hx(p,k)-hx(q,k))**2  for k in range(3) ))*sqrt(pi*hs(p,q))**3
@table(hn(),hn())
def hT(p: Nat, q: Nat) -> Real: return 2*sum(prod(Z1(1 if k==d else 0,0,0,0,ha(p),hx(p,k),0,ha(q),hx(q,k))  for k in range(3) )  for d in range(3) )
@table(hn(),hn())
def hU(p: Nat, q: Nat) -> Real: return sum(zc(A)*(hS(p,q)*cb(hs(p,q),sum((hP(p,q,k)-cen(k,hp(k),A))**2  for k in range(3) )))  for A in range(3) )
@table(2,7,hn())
def hG(s: Nat, o: Nat, m: Nat) -> Real: return h0(7*s+o,m)-sum(sum(hG(s,j,p)*sum(h0(7*s+o,q)*hS(p,q)  for q in range(hn()) )  for p in range(hn()) )/sum(hG(s,j,p)*sum(hG(s,j,q)*hS(p,q)  for q in range(hn()) )  for p in range(hn()) )*hG(s,j,m)  for j in range(o) )
@table(2,7)
def hN(s: Nat, o: Nat) -> Real: return sum(hG(s,o,p)*sum(hG(s,o,q)*hS(p,q)  for q in range(hn()) )  for p in range(hn()) )
@table(14,hn())
def hC(o: Nat, p: Nat) -> Real: return 1/sqrt(hN(o//7,o%7))*hG(o//7,o%7,p)
def eri(p: Nat, q: Nat, r: Nat, s: Nat) -> Real: return hS(p,q)*hS(r,s)*cb(hs(p,q)+hs(r,s),sum((hP(p,q,k)-hP(r,s,k))**2  for k in range(3) ))
@table(hn(),hn(),hn(),hn())
def hE(p: Nat, q: Nat, r: Nat, s: Nat) -> Real: return eri(p,q,r,s) if q<=p and s<=r else 0
@table(14,hn(),hn(),hn())
def hE1(d: Nat, p: Nat, q: Nat, r: Nat) -> Real: return sum(hC(d,s)*hE(max(p,q),min(p,q),max(r,s),min(r,s))  for s in range(hn()) )
@table(14,14,hn(),hn())
def hE2(c: Nat, d: Nat, p: Nat, q: Nat) -> Real: return sum(hC(c,r)*hE1(d,p,q,r)  for r in range(hn()) )
def hJ(a: Nat, b: Nat, c: Nat, d: Nat) -> Real: return sum(hC(a,p)*sum(hC(b,q)*hE2(c,d,p,q)  for q in range(hn()) )  for p in range(hn()) )
hEn=1/2*sum(hC(a,p)*sum(hC(a,q)*hT(p,q)  for q in range(hn()) )  for a in range(14)  for p in range(hn()) )-sum(hC(a,p)*sum(hC(a,q)*hU(p,q)  for q in range(hn()) )  for a in range(14)  for p in range(hn()) )+1/2*sum(hJ(a,a,b,b)-(hJ(a,b,b,a) if a//7==b//7 else 0)  for a in range(14)  for b in range(14) )+sum(zc(A)*zc(B)/sqrt(sum((cen(k,hp(k),A)-cen(k,hp(k),B))**2  for k in range(3) ))  for A in range(3)  for B in range(A) )
assert 0<hp(0) and all(0<hN(s,o)  for s in range(2)  for o in range(7) )
# Molecular basis
def ns(c: Nat) -> Nat: ...
def sa(c: Nat, s: Nat) -> Nat: ...
def ls(c: Nat, s: Nat) -> Real: ...
def nu(c: Nat) -> Nat: ...
def us(c: Nat, u: Nat) -> Nat: ...
def up(c: Nat, u: Nat) -> Nat: ...
def npr(c: Nat) -> Nat: ...
def pu(c: Nat, p: Nat, k: Nat) -> Nat: ...
def cp(c: Nat, I: Nat, z: Nat) -> Nat: ...
def NZ() -> Nat: ...
def Fy(c: Nat, I: Nat) -> Nat: return fy(c,I%nf(c))
def ct(c: Nat, I: Nat) -> Nat: return nb(c,0,Yl(Fy(c,I)))*Yn(Fy(c,I))
@table(NC(),3*NF(),NZ())
def cc(c: Nat, I: Nat, z: Nat) -> Real: return bc(c,I//nf(c)%3,0,I%nf(c),z//Yn(Fy(c,I)))*Yq(Fy(c,I),z%Yn(Fy(c,I)))
assert all(3*nf(c)<=186 and all(sa(c,us(c,pu(c,cp(c,A*nf(c)+i,z),k)))==A and ls(c,us(c,pu(c,cp(c,A*nf(c)+i,z),k)))==lbe(c,A,0,Yl(fy(c,i)),z//Yn(fy(c,i))) and up(c,pu(c,cp(c,A*nf(c)+i,z),k))==Ye(fy(c,i),z%Yn(fy(c,i)),k)  for A in range(3)  for i in range(nf(c))  for z in range(nb(c,0,Yl(fy(c,i)))*Yn(fy(c,i)))  for k in range(3) )  for c in range(NC()) )
# Blocks of geometries, and the cells that cover the half plane
def NB() -> Nat: ...
def bcl(b: Nat) -> Nat: ...
def na(b: Nat) -> Nat: ...
def ak(b: Nat, a: Nat) -> Nat: ...
def av(b: Nat, a: Nat) -> Real: ...
def bw(b: Nat, A: Nat) -> Real: ...
def vid(b: Nat, x: Nat, z: Nat) -> Nat: ...
def tr(v: Nat) -> Real: ...
def nx(v: Nat) -> Nat: ...
def xa(v: Nat, I: Nat) -> Real: ...
def xb(v: Nat, I: Nat) -> Real: ...
def xo(v: Nat) -> Nat: ...
def NX() -> Nat: ...
@table(NX(),3*NF())
def xv(v: Nat, I: Nat) -> Real: return (xa(v,I)*256+xb(v,I))/32768
def NN() -> Nat: ...
def kind(n: Nat) -> Nat: ...
def kid(n: Nat, s: Nat) -> Nat: ...
def bx(n: Nat, k: Nat) -> Real: ...
def cbk(n: Nat) -> Nat: ...
def cx(n: Nat, s: Nat) -> Nat: ...
def cz(n: Nat, s: Nat) -> Nat: ...
def cpar(n: Nat, k: Nat) -> Real: ...
def RF() -> Real: ...
def RN() -> Real: ...
def wf() -> Real: ...
def PC(c: Nat, A: Nat, B: Nat, u: Real) -> Real: return sum(qq(c,A,k)*qq(c,B,l)*cb(qs(c,A,k)+qs(c,B,l),u)  for k in range(4)  for l in range(4) )
@table(NC())
def base(c: Nat) -> Real: return 24/3.1-PC(c,1,0,9.61)-sum(PC(c,A,A,0)  for A in range(3) )/2-7*cb(si(c)+si(c),0)-42*e0(c)
def chf(n: Nat, x: Real, z: Real) -> Real: return cpar(n,0)*x+cpar(n,1)*(cos(cpar(n,2)*(z-0.31))-cos(cpar(n,2)*1.55))
def vx(n: Nat, s: Nat) -> Real: return av(cbk(n),cx(n,s))
def vz(n: Nat, s: Nat) -> Real: return av(cbk(n),cz(n,s))
def ch0(n: Nat) -> Real: return chf(n,(vx(n,0)+vx(n,1))/2,(vz(n,0)+vz(n,1))/2)-sqrt(((vx(n,1)-vx(n,0))**2+(vz(n,1)-vz(n,0))**2)/4)
def dsq(x: Real, z: Real, A: Nat) -> Real: return x**2+(z-cen(2,0,A))**2
def pv(c: Nat, A: Nat, R: Real, v: Real, u: Real) -> Real: return 4*zc(A)*(1.5/R-u/(2*R**3))-PC(c,2,A,u-v)
def val(c: Nat, M: Real, t: Real) -> Real: return base(c)-14*kf(c)*M-2*kf(c)*t
def cval(n: Nat, c: Nat, s: Nat, t: Nat) -> Real: return val(c,mu(c)+4*sig(c)**2*mj(c)**4*(cpar(n,1)*cpar(n,2)**2)**2,tr(vid(cbk(n),cx(n,s),cz(n,t))))+sum(pv(c,A,cpar(n,3+A),2*(sig(c)*ch0(n))**2,dsq(vx(n,s),vz(n,t),A))  for A in range(2) )
assert all((kind(n)<2 and all(n<kid(n,s) and kid(n,s)<NN() and all(bx(kid(n,s),k)==(bx(kid(n,1),2*kind(n)) if k==2*kind(n)+1-s else bx(n,k))  for k in range(4) )  for s in range(2) )) or (kind(n)==2 and cbk(n)<2 and max(bx(n,0)**2,bx(n,1)**2)+max((bx(n,2)-cen(2,0,cbk(n)))**2,(bx(n,3)-cen(2,0,cbk(n)))**2)<=RN()**2) or (vx(n,0)==bx(n,0) and vx(n,1)==bx(n,1) and vz(n,0)==bx(n,2) and vz(n,1)==bx(n,3) and cbk(n)<NB() and all(bw(cbk(n),A)==1  for A in range(3) ) and all(cx(n,s)<na(cbk(n)) and cz(n,s)<na(cbk(n)) and ak(cbk(n),cx(n,s))==0 and ak(cbk(n),cz(n,s))==2  for s in range(2) ) and cpar(n,0)**2+(cpar(n,1)*cpar(n,2))**2<=1 and 0<ch0(n) and vx(n,1)-vx(n,0)<=2*(sig(bcl(cbk(n)))*ch0(n)) and vz(n,1)-vz(n,0)<=2*(sig(bcl(cbk(n)))*ch0(n)) and all(0<cpar(n,3+A)  for A in range(2) ) and all(LB()<=cval(n,bcl(cbk(n)),s,t)  for s in range(2)  for t in range(2) ))  for n in range(NN()) )
def SU(c: Nat, A: Nat) -> Real: return sum(uc(c,A,e)/ut(c,A,e)  for e in range(NU()) )*exp(-1)
def t5(b: Nat) -> Real: return tr(vid(b,1,2))
k2=(pi/2/RF())**2
assert 0<NN() and bx(0,0)<=0 and RF()<=bx(0,1) and bx(0,2)<=0.31-RF() and 0.31+RF()<=bx(0,3) and 0<RF() and 0<RN() and 0<=wf() and 1<=wf()*(1-4.805*k2) and sig(0)==0 and sig(1)==0 and all(b<NB() and bcl(b)==b//3 and 2<na(b) and ak(b,1)==0 and ak(b,2)==2 and all(bw(b,A)==((real(3) if A==b else 0) if b<3 else wf() if A//2+3==b else 0)  for A in range(3) )  for b in range(5) ) and LB()<=val(0,mu(0),(t5(0)+t5(1)+t5(2))/3)+16/RN()-PC(0,2,0,0)-PC(0,2,1,0) and LB()<=val(1,mu(1)+k2/2+wf()*(2*k2)*sum(SU(1,A)  for A in range(3) ),t5(3)+t5(4))
def blk(b: Nat, c: Nat) -> Nat:
    N=3*nf(c)
    @table(ns(c))
    def se(s: Nat) -> Real: return exp(ls(c,s))
    @table(na(b),3)
    def ce(a: Nat, A: Nat) -> Real: return cen(ak(b,a),av(b,a),A)
    @table(na(b),3,ns(c),ns(c),NU())
    def pr(a: Nat, A: Nat, s: Nat, t: Nat, e: Nat) -> Real: return pre(se(s),ce(a,sa(c,s)),se(t),ce(a,sa(c,t)),ut(c,A,e),ce(a,A)) if t<=s else 0
    @table(na(b),3,ns(c),ns(c),NU())
    def of(a: Nat, A: Nat, s: Nat, t: Nat, e: Nat) -> Real: return off(se(s),ce(a,sa(c,s)),se(t),ce(a,sa(c,t)),ut(c,A,e),ce(a,A))
    @table(3,ns(c),ns(c),NU())
    def hv(A: Nat, s: Nat, t: Nat, e: Nat) -> Real: return 1/(2*(se(s)+se(t)+ut(c,A,e)))
    @table(na(b),3,nu(c),nu(c),NU())
    def W(a: Nat, A: Nat, u: Nat, v: Nat, e: Nat) -> Real: return pr(a,A,max(us(c,u),us(c,v)),min(us(c,u),us(c,v)),e)*os(up(c,u),up(c,v),of(a,A,us(c,u),us(c,v),e),of(a,A,us(c,v),us(c,u),e),hv(A,us(c,u),us(c,v),e)) if v<=u else 0
    @table(3,nu(c),nu(c),NU())
    def WY(A: Nat, u: Nat, v: Nat, e: Nat) -> Real: return uc(c,A,e)*W(0,A,max(u,v),min(u,v),e)
    @table(na(b),3,nu(c),nu(c))
    def ZT(a: Nat, d: Nat, u: Nat, v: Nat) -> Real: return Z1(min(d,1),d-1,mu(c),up(c,u),se(us(c,u)),ce(a,sa(c,us(c,u))),up(c,v),se(us(c,v)),ce(a,sa(c,us(c,v)))) if d==1 or v<=u else 0
    def ZZ(a: Nat, d: Nat, u: Nat, v: Nat) -> Real: return ZT(a,1,u,v) if d==1 else ZT(a,1,v,u) if d==2 else ZT(a,d-1,max(u,v),min(u,v))
    @table(3,nu(c),nu(c))
    def zy(A: Nat, u: Nat, v: Nat) -> Nat: return 0 if sum(abs(WY(A,u,v,e))  for e in range(NU()) )==0 else 1
    def vtx(x: Nat, z: Nat) -> Nat:
        def z3(p: Nat, r: Nat, d: Nat, e: Nat, f: Nat) -> Real: return ZZ(x,d,pu(c,p,0),pu(c,r,0))*ZZ(0,e,pu(c,p,1),pu(c,r,1))*ZZ(z,f,pu(c,p,2),pu(c,r,2))
        def u3(A: Nat, i: Nat, j: Nat, k: Nat, l: Nat, m: Nat, n: Nat) -> Real: return 0 if zy(A,k,l)==0 else sum(W(x,A,i,j,e)*WY(A,k,l,e)*W(z,A,m,n,e)  for e in range(NU()) )
        @table(5,npr(c),npr(c))
        def PM(q: Nat, p: Nat, r: Nat) -> Real: return (u3(q,max(pu(c,p,0),pu(c,r,0)),min(pu(c,p,0),pu(c,r,0)),pu(c,p,1),pu(c,r,1),max(pu(c,p,2),pu(c,r,2)),min(pu(c,p,2),pu(c,r,2))) if q<3 else z3(p,r,1,0,0)+z3(p,r,0,1,0)+z3(p,r,0,0,1) if q==3 else z3(p,r,3,0,0)+z3(p,r,0,3,0)+z3(p,r,0,0,3)+z3(p,r,1,2,0)+z3(p,r,2,1,0)+z3(p,r,1,0,2)+z3(p,r,2,0,1)+z3(p,r,0,1,2)+z3(p,r,0,2,1)) if r<=p else 0
        @table(5,npr(c),N)
        def HM(q: Nat, p: Nat, J: Nat) -> Real: return sum(cc(c,J,m)*PM(q,max(p,cp(c,J,m)),min(p,cp(c,J,m)))  for m in range(ct(c,J)) )
        @table(5,N,N)
        def MH(q: Nat, I: Nat, J: Nat) -> Real: return sum(cc(c,I,m)*HM(q,cp(c,I,m),J)  for m in range(ct(c,I)) ) if J<=I else 0
        @table(5,N,N)
        def MM(q: Nat, I: Nat, J: Nat) -> Real: return MH(q,max(I,J),min(I,J))
        v=vid(b,x,z)
        @table(2,nx(v),N)
        def XM(q: Nat, k: Nat, J: Nat) -> Real: return sum(xv(xo(v)+k,I)*MM(3+q,I,J)  for I in range(N) )
        @table(3,N,nf(c))
        def VM(A: Nat, i: Nat, k: Nat) -> Real: return nv(c,A,k)*MM(A,i,A*nf(c)+k)
        @table(N,N)
        def a0(i: Nat, j: Nat) -> Real: return MM(3,i,j)+sum(XM(0,k,i)*XM(0,k,j)  for k in range(nx(v)) )-sum(bw(b,A)*((1+tt(c,A))*MM(A,i,j)-sum(VM(A,i,k)*MM(A,j,A*nf(c)+k)  for k in range(nf(c)) ))  for A in range(3) ) if j<=i else 0
        # Gaussian elimination, written out
        @table(N-1)
        def r0(j: Nat) -> Real: return a0(j+1,0)/a0(0,0)
        @table(N-1,N-1)
        def a1(i: Nat, j: Nat) -> Real: return a0(i+1,j+1)-a0(i+1,0)*r0(j) if j<=i else 0
        @table(N-2)
        def r1(j: Nat) -> Real: return a1(j+1,0)/a1(0,0)
        @table(N-2,N-2)
        def a2(i: Nat, j: Nat) -> Real: return a1(i+1,j+1)-a1(i+1,0)*r1(j) if j<=i else 0
        @table(N-3)
        def r2(j: Nat) -> Real: return a2(j+1,0)/a2(0,0)
        @table(N-3,N-3)
        def a3(i: Nat, j: Nat) -> Real: return a2(i+1,j+1)-a2(i+1,0)*r2(j) if j<=i else 0
        @table(N-4)
        def r3(j: Nat) -> Real: return a3(j+1,0)/a3(0,0)
        @table(N-4,N-4)
        … (728 more lines like those above)
        def a186(i: Nat, j: Nat) -> Real: return a185(i+1,j+1)-a185(i+1,0)*r185(j) if j<=i else 0
        g186=real(1)
        g185=min(a185(0,0) if 185<N else 1,g186)
        g184=min(a184(0,0) if 184<N else 1,g185)
        g183=min(a183(0,0) if 183<N else 1,g184)
        g182=min(a182(0,0) if 182<N else 1,g183)
        g181=min(a181(0,0) if 181<N else 1,g182)
        g180=min(a180(0,0) if 180<N else 1,g181)
        … (179 more lines like those above)
        g0=min(a0(0,0) if 0<N else 1,g1)
        return 1 if 0<g0 and sum(xv(xo(v)+k,J)*XM(1,k,J)  for k in range(nx(v))  for J in range(N) )<=tr(v) else 0
    return 1 if all(ak(b,x)!=0 or ak(b,z)!=2 or vtx(x,z)==1  for x in range(na(b))  for z in range(na(b)) ) else 0
assert show(hEn)<-66.9789 and -77.7446<=show(LB())
assert all(bcl(b)<NC() and ak(b,0)==1 and av(b,0)==0 and all(0<=bw(b,A)  for A in range(3) ) and sum(bw(b,A)*ea(bcl(b),A)  for A in range(3) )<=1 and blk(b,bcl(b))==1  for b in range(NB()) )
```

The certificate's arrays, by value or by size: hn = 79; hl: 79; hx: 79 × 3; hp = [0.0017779606652983616, 0.0, -4.239999473142599]; h0: 14 × 79; Yl = [0, 1, 1, 1, 2, 2, 2, 2, 2, 3, 3, 3, 3, 3, 3, 3, 4, 4, 4, 4, 4, 4, 4, 4, 4, 5, 5, 5, 5, 5, 5, 5, 5, 5, 5, 5, 6]; Yn = [1, 1, 1, 1, 3, 1, 1, 2, 1, 3, 3, 3, 2, 1, 2, 2, 6, 3, 3, 4, 3, 2, 2, 3, 2, 6, 6, 6, 4, 3, 5, 5, 3, 2, 3, 3]; Yc: 36 × 6; Ye: 36 × 6 × 3; NC = 16; NU = 19; NF = 62; NT = 426; NR = 2150; lmu: 16; lut: 16 × 3 × 19; luc: 16 × 3 × 19; nf = [43, 57, 43, 23, 32, 58, 58, 58, 62, 62, 45, 29, 29, 52, 52, 45]; fy: 16 × 62; nb: 16 × 2 × 6; lbe: 16 × 3 × 2 × 6 × 80; bc: 16 × 3 × 2 × 62 × 80; eps: 16 × 3; gm1: 16 × 3; gm2: 16 × 3; tt: 16 × 3; nv: 16 × 3 × 62; nn: 16 × 3; ny: 16 × 3 × 39; nk: 16 × 3 × 39; CC: 16 × 3 × 62 × 62; rg: 16 × 3 × 7 × 2151; ry: 16 × 3 × 7 × 2151; rj: 16 × 3 × 7 × 2151; lq: 16 × 3 × 4; lsq: 16 × 3 × 4; si: 16; sw: 16 × 3 × 1150; sig = [0.0, 0.0, 0.08, 0.08, 0.08, 0.027, 0.041, 0.057, 0.037, 0.041, 0.051, 0.051, 0.063, 0.041, 0.051, 0.08]; e0 = [0.001, 0.001, 0.001, 0.001, 0.001, 0.001, 0.001, 0.001, 0.001, 0.001, 0.001, 0.001, 0.001, 0.001, 0.001, 0.001]; gh: 16; pg0: 1152; NP = 46000; NS = 40; LB = -77.74452592487796; ns = [36, 39, 36, 24, 33, 36, 36, 36, 39, 39, 36, 33, 33, 36, 36, 36]; sa: 16 × 39; ls: 16 × 39; nu = [78, 90, 78, 45, 66, 81, 81, 81, 93, 93, 81, 69, 69, 84, 84, 81]; us: 16 × 93; up: 16 × 93; npr = [240, 288, 240, 105, 159, 267, 267, 267, 327, 327, 267, 186, 186, 276, 276, 267]; pu: 16 × 327 × 3; cp: 16 × 186 × 21; NB = 87; bcl: 87; ak: 87 × 36; na: 87; av: 87 × 36; bw: 87 × 3; NN = 9383; RF = 30.0; RN = 0.0623; wf = 1.0133490304912438; kind: 9383; bx: 9383 × 4; kid: 9383 × 2; cbk: 9383; cx: 9383 × 2; cz: 9383 × 2; cpar: 9383 × 5; NZ = 21; vid: 87 × 36 × 36; tr: 6055; nx: 6055; xo: 6056; NX = 36864; xa: 36864 × 186; xb: 36864 × 186.

The calls to `show` printed:

```text
[-66.97900633485853192313758 +/- 6.68e-24]
[-77.74452592487796209752560 +/- 3.39e-24]
```

## Proof

Comments that start with `-->` or `/->` are Lean's own output: what is new in the first goal and its hypotheses before the next tactic, apart from very long entries. In them, … is a subterm that hasn't changed since that goal or hypothesis was last shown.

```lean
open MeasureTheory Real Finset
set_option maxSynthPendingDepth 3
set_option maxHeartbeats 1000000
noncomputable section
section
lemma nsq (x : Space) : ‖x‖^2 = ∑ k, x k ^2 := by simp [EuclideanSpace.norm_sq_eq]
lemma int3 (f : Fin 3 → ℝ → ℝ) : ∫ x : Space, ∏ k, f k (x k) = ∏ k, ∫ t, f k t := …  -- left out, as it's much like another proof
lemma intg3 (f : Fin 3 → ℝ → ℝ) (h : ∀ k, Integrable (f k)) : Integrable fun x : Space => ∏ k, f k (x k) :=
  (PiLp.volume_preserving_ofLp (Fin 3)).integrable_comp_of_integrable (Integrable.fintype_prod h)
def p1 (i : ℕ) (a X x : ℝ) := (x-X)^i * exp (-a*(x-X)^2)
def dp1 (i : ℕ) (a X x : ℝ) := i * p1 (i-1) a X x - 2*a*p1 (i+1) a X x
lemma p1d (i a X x) : HasDerivAt (p1 i a X) (dp1 i a X x) x := by
  have h := (hasDerivAt_id' x).sub_const X
  --> h : HasDerivAt (fun x => x - X) 1 x
  exact ((h.fun_pow i).fun_mul ((h.fun_pow 2).const_mul (-a)).exp).congr_deriv (by simp [dp1,p1]; /-> ⊢ ↑i * (x - X) ^ (i - 1) * rexp (-(a * (x - X) ^ 2)) + -((x - X) ^ i * (rexp (-(a * (x - X) ^ 2)) * (a * (2 * (x - X))))) = ↑i * ((x - X) ^ (i - 1) * rexp (-(a * (x - X) ^ 2))) - 2 * a * ((x - X) ^ (i + 1) * rexp (-(a * (x - X) ^ 2))) -/ ring)
lemma p1i (i : ℕ) {a : ℝ} (h : 0<a) (X) : Integrable (p1 i a X) := by
  have := (integrable_rpow_mul_exp_neg_mul_sq h (s:=i) (by linarith [i.cast_nonneg (α:=ℝ)])).comp_sub_right X
  --> this : Integrable (fun t => (t - X) ^ ↑i * rexp (-a * (t - X) ^ 2)) volume
  unfold p1; /-> ⊢ Integrable (fun x => (x - X) ^ i * rexp (-a * (x - X) ^ 2)) volume -/ simpa using this
@[fun_prop] lemma p1c (i a X) {n} : ContDiff ℝ n (p1 i a X) := by unfold p1; /-> ⊢ ContDiff ℝ n fun x => (x - X) ^ i * rexp (-a * (x - X) ^ 2) -/ fun_prop
@[fun_prop] lemma p1c' (i a X) : Continuous (p1 i a X) := by unfold p1; /-> ⊢ Continuous fun x => (x - X) ^ i * rexp (-a * (x - X) ^ 2) -/ fun_prop
lemma p1m (i : ℕ) {a : ℝ} (h : 0<a) (X) : MemLp (p1 i a X) 2 := by
  rw [memLp_two_iff_integrable_sq (by fun_prop)]
  --> ⊢ Integrable (fun x => p1 i a X x ^ 2) volume
  convert p1i (i+i) (add_pos h h) X using 2
  --> ⊢ p1 i a X x✝ ^ 2 = p1 (i + i) (a + a) X x✝
  simp only [p1,neg_add,add_mul,exp_add]; /-> ⊢ ((x✝ - X) ^ i * rexp (-a * (x✝ - X) ^ 2)) ^ 2 = (x✝ - X) ^ (i + i) * (rexp (-a * (x✝ - X) ^ 2) * rexp (-a * (x✝ - X) ^ 2)) -/ ring
def mm (A B p P : ℝ) (i j : ℕ) (x : ℝ) := (x-A)^i*(x-B)^j*exp (-p*(x-P)^2)
lemma mmi (A B) {p : ℝ} (h : 0<p) (P i j) : Integrable (mm A B p P i j) := by
  have e : mm A B p P i j = fun x => ∑ k ∈ range (i+1), ∑ l ∈ range (j+1), ((P-A)^(i-k)*i.choose k*(P-B)^(j-l)*j.choose l) * p1 (k+l) p P x := by
    ext x
    --> x : ℝ  ⊢ mm A B p P i j x = …
    rw [mm, show x-A=(x-P)+(P-A) by ring, show x-B=(x-P)+(P-B) by ring, add_pow,add_pow,sum_mul_sum]
    --> ⊢ (∑ i_1 ∈ range (i + 1), ∑ j_1 ∈ range (j + 1), (x - P) ^ i_1 * (P - A) ^ (i - i_1) * ↑(i.choose i_1) * ((x - P) ^ j_1 * (P - B) ^ (j - j_1) * ↑(j.choose j_1))) * rexp (-p * (x - P) ^ 2) = …
    simp only [sum_mul,p1]; congr! 2; /-> a✝¹ : x✝¹ ∈ range (i + 1);  a✝ : x✝ ∈ range (j + 1)  ⊢ (x - P) ^ x✝¹ * (P - A) ^ (i - x✝¹) * ↑(i.choose x✝¹) * ((x - P) ^ x✝ * (P - B) ^ (j - x✝) * ↑(j.choose x✝)) * rexp (-p * (x - P) ^ 2) = (P - A) ^ (i - x✝¹) * ↑(i.choose x✝¹) * (P - B) ^ (j - x✝) * ↑(j.choose x✝) * ((x - P) ^ (x✝¹ + x✝) * rexp (-p * (x - P) ^ 2)) -/ ring
  rw [e]; /-> ⊢ Integrable (fun x => ∑ k ∈ range (i + 1), ∑ l ∈ range (j + 1), (P - A) ^ (i - k) * ↑(i.choose k) * (P - B) ^ (j - l) * ↑(j.choose l) * p1 (k + l) p P x) volume -/ exact integrable_finsetSum _ fun _ _ => integrable_finsetSum _ fun _ _ => (p1i _ h _).const_mul _
lemma mmr (A B) {p : ℝ} (h : 0<p) (P) (i j : ℕ) : ∫ x, mm A B p P (i+1) j x = (P-A)*(∫ x, mm A B p P i j x) + 1/(2*p)*(i*(∫ x, mm A B p P (i-1) j x)+j*∫ x, mm A B p P i (j-1) x) := by
  have I := mmi A B h P
  --> I : ∀ (i j : ℕ), Integrable (mm A B p P i j) volume
  have := integral_eq_zero_of_hasDerivAt_of_integrable (f:=mm A B p P i j) (f':=fun x => i*mm A B p P (i-1) j x+j*mm A B p P i (j-1) x+2*p*(P-A)*mm A B p P i j x-2*p*mm A B p P (i+1) j x) (fun x => by
    --> x : ℝ
    --> ⊢ HasDerivAt (mm A B p P i j) (↑i * mm A B p P (i - 1) j x + ↑j * mm A B p P i (j - 1) x + 2 * p * (P - A) * mm A B p P i j x - 2 * p * mm A B p P (i + 1) j x) x
    have d := fun X => (hasDerivAt_id' x).sub_const X
    --> d : ∀ (X : ℝ), HasDerivAt (fun x => x - X) 1 x
    exact ((((d A).fun_pow i).fun_mul ((d B).fun_pow j)).fun_mul (((d P).fun_pow 2).const_mul (-p)).exp).congr_deriv (by simp [mm]; ring)) (by fun_prop) (I _ _)
  --> this : ∫ (x : ℝ), ↑i * mm A B p P (i - 1) j x + ↑j * mm A B p P i (j - 1) x + 2 * p * (P - A) * mm A B p P i j x - 2 * p * mm A B p P (i + 1) j x = 0
  rw [integral_sub,integral_add,integral_add] at this
  --> this : (((∫ (a : ℝ), ↑i * mm A B p P (i - 1) j a) + ∫ (a : ℝ), ↑j * mm A B p P i (j - 1) a) + ∫ (a : ℝ), 2 * p * (P - A) * mm A B p P i j a) - ∫ (a : ℝ), 2 * p * mm A B p P (i + 1) j a = 0
  · simp only [integral_const_mul] at this
    --> this : (((↑i * ∫ (a : ℝ), mm A B p P (i - 1) j a) + ↑j * ∫ (a : ℝ), mm A B p P i (j - 1) a) + 2 * p * (P - A) * ∫ (a : ℝ), mm A B p P i j a) - 2 * p * ∫ (a : ℝ), mm A B p P (i + 1) j a = 0
    field_simp; /-> ⊢ (∫ (x : ℝ), mm A B p P (i + 1) j x) * 2 * p = … * 2 * p + … -/ linarith
  --> this : ((∫ (a : ℝ), ↑i * mm A B p P (i - 1) j a + ↑j * mm A B p P i (j - 1) a) + ∫ (a : ℝ), 2 * p * (P - A) * mm A B p P i j a) - ∫ (a : ℝ), 2 * p * mm A B p P (i + 1) j a = 0
  --> ⊢ Integrable (fun a => ↑i * mm A B p P (i - 1) j a) volume
  all_goals fun_prop
lemma mm0 (A B p P) : ∫ x, mm A B p P 0 0 x = √(π/p) := by
  simp only [mm,pow_zero,one_mul]
  --> ⊢ ∫ (x : ℝ), rexp (-p * (x - P) ^ 2) = √(π / p)
  rw [integral_sub_right_eq_self (fun x => exp (-p*x^2)),integral_gaussian]
lemma mms (A B p P i j x) : mm A B p P i j x = mm B A p P j i x := by unfold mm; /-> ⊢ (x - A) ^ i * (x - B) ^ j * rexp (-p * (x - P) ^ 2) = (x - B) ^ j * (x - A) ^ i * rexp (-p * (x - P) ^ 2) -/ ring
def ga (a : ℝ) (A x : Space) := exp (-a*‖x-A‖^2)
lemma gap (a A x) : ga a A x = ∏ k, p1 0 a (A k) (x k) := by
  simp only [ga,nsq,mul_sum,exp_sum,p1]; /-> ⊢ ∏ x_1, rexp (-a * (x - A).ofLp x_1 ^ 2) = ∏ k, (x.ofLp k - A.ofLp k) ^ 0 * rexp (-a * (x.ofLp k - A.ofLp k) ^ 2) -/ simp
lemma gai {a : ℝ} (h : 0<a) (A) : Integrable (ga a A) := by
  simpa only [← gap] using intg3 _ fun k => p1i 0 h (A k)
lemma gaI (a A) : ∫ x, ga a A x = √(π/a)^3 := by
  have this (P) := mm0 0 0 a P
  --> this : ∀ (P : ℝ), ∫ (x : ℝ), mm 0 0 a P 0 0 x = √(π / a)
  simp only [gap]; rw [int3 fun k => p1 0 a (A k)]
  --> ⊢ ∏ k, ∫ (t : ℝ), p1 0 a (A.ofLp k) t = √(π / a) ^ 3
  simp only [mm,p1,pow_zero,one_mul] at *; simp only [this]; /-> this : ∀ (P : ℝ), ∫ (x : ℝ), rexp (-a * (x - P) ^ 2) = √(π / a)  ⊢ ∏ x, √(π / a) = √(π / a) ^ 3 -/ simp
lemma gam {a b : ℝ} (ha : 0<a) (hb : 0<b) (A B x) : ga a A x*ga b B x = exp (-(a*b/(a+b))*‖A-B‖^2)*ga (a+b) ((a+b)⁻¹•(a•A+b•B)) x := by
  simp only [ga,← exp_add,nsq,Fin.sum_univ_three]; congr 1; simp; field_simp; ring
def de (s u : ℝ) := exp (-u/s)/√(π*s)^3
lemma de0 (s u) : 0 ≤ de s u := by unfold de; positivity
lemma deg (s) (A x : Space) : de s (‖x-A‖^2) = ga s⁻¹ A x/√(π*s)^3 := by unfold de ga; congr 2; /-> ⊢ -‖x - A‖ ^ 2 / s = -s⁻¹ * ‖x - A‖ ^ 2 -/ ring
lemma dec {s t : ℝ} (hs : 0<s) (ht : 0<t) (A B : Space) : ∫ x, de s (‖x-A‖^2)*de t (‖x-B‖^2) = de (s+t) (‖A-B‖^2) := by
  conv_lhs => simp only [deg,div_mul_div_comm,gam (inv_pos.2 hs) (inv_pos.2 ht),integral_div,integral_const_mul,gaI]
  --> ⊢ rexp (-(s⁻¹ * t⁻¹ / (s⁻¹ + t⁻¹)) * ‖A - B‖ ^ 2) * √(π / (s⁻¹ + t⁻¹)) ^ 3 / (√(π * s) ^ 3 * √(π * t) ^ 3) = de (s + t) (‖A - B‖ ^ 2)
  rw [show π/(s⁻¹+t⁻¹)=(π*s)*(π*t)/(π*(s+t)) by field_simp; ring, show -(s⁻¹*t⁻¹/(s⁻¹+t⁻¹))*‖A-B‖^2= -‖A-B‖^2/(s+t) by field_simp; ring, sqrt_div (by positivity),sqrt_mul (by positivity),de]
  --> ⊢ rexp (-‖A - B‖ ^ 2 / (s + t)) * (√(π * s) * √(π * t) / √(π * (s + t))) ^ 3 / (√(π * s) ^ 3 * √(π * t) ^ 3) = rexp (-‖A - B‖ ^ 2 / (s + t)) / √(π * (s + t)) ^ 3
  field_simp
lemma deci {s t : ℝ} (hs : 0<s) (ht : 0<t) (A B : Space) : Integrable fun x => de s (‖x-A‖^2)*de t (‖x-B‖^2) :=
  .of_integral_ne_zero (by rw [dec hs ht]; unfold de; /-> ⊢ rexp (-‖A - B‖ ^ 2 / (s + t)) / √(π * (s + t)) ^ 3 ≠ 0 -/ positivity)
def Cb (s u : ℝ) := 2/√π*∫ x in Set.Ioo 0 (√s)⁻¹, exp (-u*x^2)
lemma sbst (s u : ℝ) (hs : 0 ≤ s) (S : Set ℝ) (hm : MeasurableSet S) (h : ∀ x, x∈S ↔ 0<x ∧ s*x^2<1) : ∫ t in Set.Ioi 0, π*de (s+t) u = 2/√π*∫ x in S, exp (-u*x^2) := by
  have e : Set.Ioi 0 = (fun x => (x^2)⁻¹-s) '' S := by
    ext t; simp only [Set.mem_Ioi,Set.mem_image,h]; constructor
    --> t : ℝ  ⊢ 0 < t → ∃ x, (0 < x ∧ s * x ^ 2 < 1) ∧ (x ^ 2)⁻¹ - s = t
    · intro ht
      --> ht : 0 < t
      have : 0<s+t := by positivity
      refine ⟨√(s+t)⁻¹,⟨by positivity,?_⟩,?_⟩ <;> rw [sq_sqrt (by positivity)]
      --> ⊢ s * (s + t)⁻¹ < 1
      · field_simp; /-> ⊢ s < s + t -/ linarith
      --> ⊢ (s + t)⁻¹⁻¹ - s = t
      · simp
    --> t : ℝ  ⊢ (∃ x, (0 < x ∧ s * x ^ 2 < 1) ∧ (x ^ 2)⁻¹ - s = t) → 0 < t
    · rintro ⟨x,⟨a,b⟩,rfl⟩; field_simp; /-> x : ℝ;  a : 0 < x;  b : s * x ^ 2 < 1  ⊢ 0 * x ^ 2 < 1 - x ^ 2 * s -/ linarith
  rw [e,integral_image_eq_integral_abs_deriv_smul hm (f':=fun x => -(2/x^3)),← integral_const_mul]
  --> ⊢ ∫ (x : ℝ) in S, |(-(2 / x ^ 3))| • (π * de (s + ((x ^ 2)⁻¹ - s)) u) = ∫ (a : ℝ) in S, 2 / √π * rexp (-u * a ^ 2)
  · refine setIntegral_congr_fun hm fun x hx => ?_
    --> x : ℝ;  hx : x ∈ S
    --> ⊢ |(-(2 / x ^ 3))| • (π * de (s + ((x ^ 2)⁻¹ - s)) u) = 2 / √π * rexp (-u * x ^ 2)
    have := ((h x).1 hx).1
    --> this : 0 < x
    simp only [add_sub_cancel,de,abs_neg,smul_eq_mul,div_inv_eq_mul]
    --> ⊢ |2 / x ^ 3| * (π * (rexp (-u * x ^ 2) / √(π * (x ^ 2)⁻¹) ^ 3)) = 2 / √π * rexp (-u * x ^ 2)
    rw [abs_of_pos (by positivity),sqrt_mul pi_pos.le,sqrt_inv,sqrt_sq this.le]
    --> ⊢ 2 / x ^ 3 * (π * (rexp (-u * x ^ 2) / (√π * x⁻¹) ^ 3)) = 2 / √π * rexp (-u * x ^ 2)
    field_simp; /-> ⊢ π = √π ^ 2 -/ rw [sq_sqrt pi_pos.le]
  --> ⊢ ∀ x ∈ S, HasDerivWithinAt (fun x => (x ^ 2)⁻¹ - s) (-(2 / x ^ 3)) S x
  · intro x hx
    --> x : ℝ;  hx : x ∈ S
    have := ((h x).1 hx).1
    --> this : 0 < x
    exact ((((hasDerivAt_pow 2 x).fun_inv (by positivity)).sub_const s).congr_deriv (by simp; field_simp)).hasDerivWithinAt
  --> ⊢ Set.InjOn (fun x => (x ^ 2)⁻¹ - s) S
  · intro x hx y hy e
    --> x : ℝ;  hx : x ∈ S;  y : ℝ;  hy : y ∈ S;  e : (fun x => (x ^ 2)⁻¹ - s) x = (fun x => (x ^ 2)⁻¹ - s) y
    --> ⊢ x = y
    simpa [sq_eq_sq₀ ((h x).1 hx).1.le ((h y).1 hy).1.le] using e
lemma CbI {s : ℝ} (h : 0<s) (u) : ∫ t in Set.Ioi 0, π*de (s+t) u = Cb s u :=
  sbst s u h.le _ measurableSet_Ioo fun x => and_congr_right fun hx => by
    --> ⊢ x < (√s)⁻¹ ↔ s * x ^ 2 < 1
    rw [← sqrt_inv,lt_sqrt hx.le,← one_div,lt_div_iff₀' h]
lemma CbZ {r : ℝ} (h : 0 ≤ r) : 2/√π*∫ x in Set.Ioi 0, exp (-r^2*x^2) = 1/r := by
  rw [integral_gaussian_Ioi,sqrt_div pi_pos.le,sqrt_sq h]; /-> ⊢ 2 / √π * (√π / r / 2) = 1 / r -/ field_simp
lemma Cbi (u b : ℝ) : IntegrableOn (fun x => exp (-u*x^2)) (Set.Ioo 0 b) :=
  (Continuous.integrableOn_Icc (by fun_prop)).mono_set Set.Ioo_subset_Icc_self
lemma Cbb {s : ℝ} (h : 0<s) (u) : Cb s u = 2/√(π*s)*∫ t in (0:ℝ)..1, exp (-(u/s)*t^2) := by
  have := intervalIntegral.integral_comp_div (fun x => exp (-u*x^2)) (a:=0) (b:=1) (sqrt_pos.2 h).ne'
  --> this : ∫ (x : ℝ) in 0..1, rexp (-u * (x / √s) ^ 2) = √s • ∫ (x : ℝ) in 0 / √s..1 / √s, rexp (-u * x ^ 2)
  simp only [show ∀ t, -u*(t/√s)^2= -(u/s)*t^2 from fun t => by rw [div_pow,sq_sqrt h.le]; ring] at this
  --> this : ∫ (x : ℝ) in 0..1, rexp (-(u / s) * x ^ 2) = √s • ∫ (x : ℝ) in 0 / √s..1 / √s, rexp (-u * x ^ 2)
  rw [this,zero_div,one_div,intervalIntegral.integral_of_le (by positivity),integral_Ioc_eq_integral_Ioo,Cb,sqrt_mul pi_pos.le,smul_eq_mul]
  --> ⊢ 2 / √π * ∫ (x : ℝ) in Set.Ioo 0 (√s)⁻¹, rexp (-u * x ^ 2) = 2 / (√π * √s) * (√s * ∫ (t : ℝ) in Set.Ioo 0 (√s)⁻¹, rexp (-u * t ^ 2) ∂volume)
  field_simp
lemma Cbp {s : ℝ} (h : 0<s) (u) : 0<Cb s u := by
  rw [Cbb h]; /-> ⊢ 0 < 2 / √(π * s) * ∫ (t : ℝ) in 0..1, rexp (-(u / s) * t ^ 2) -/ exact mul_pos (by positivity) (intervalIntegral.intervalIntegral_pos_of_pos (Continuous.intervalIntegrable (by fun_prop) _ _) (fun _ => exp_pos _) one_pos)
lemma Cbl (s) {r : ℝ} (h : 0<r) : Cb s (r^2) ≤ 1/r := by
  rw [← CbZ h.le]
  --> ⊢ Cb s (r ^ 2) ≤ 2 / √π * ∫ (x : ℝ) in Set.Ioi 0, rexp (-r ^ 2 * x ^ 2)
  exact mul_le_mul_of_nonneg_left (setIntegral_mono_set (integrable_exp_neg_mul_sq (by positivity)).integrableOn (.of_forall fun _ => (exp_pos _).le) Set.Ioo_subset_Ioi_self.eventuallyLE) (by positivity)
lemma Cbs {s t : ℝ} (h : 0<s) (k : s ≤ t) (u) : Cb t u ≤ Cb s u :=
  mul_le_mul_of_nonneg_left (setIntegral_mono_set (Cbi _ _) (.of_forall fun _ => (exp_pos _).le) (Set.Ioo_subset_Ioo_right (by gcongr)).eventuallyLE) (by positivity)
lemma Cbu (s) {u v : ℝ} (h : u ≤ v) : Cb s v ≤ Cb s u :=
  mul_le_mul_of_nonneg_left (integral_mono (Cbi _ _) (Cbi _ _) fun x => by dsimp; gcongr) (by positivity)
lemma jen {ι} [Fintype ι] (l u : ι → ℝ) (h : ∀ i, 0 ≤ l i) (h1 : ∑ i, l i=1) {a v : ℝ} (ha : 0 ≤ a) (hv : ∑ i, l i*u i ≤ v) : exp (-a*v) ≤ ∑ i, l i*exp (-a*u i) := by
  refine le_trans ?_ (convexOn_exp.map_sum_le (t:=univ) (p:=fun i => -a*u i) (fun i _ => h i) h1 (by simp))
  --> ⊢ rexp (-a * v) ≤ rexp (∑ i, l i • (-a * u i))
  simp only [smul_eq_mul,mul_left_comm _ (-a),← mul_sum,exp_le_exp]; /-> ⊢ -a * v ≤ -a * ∑ i, l i * u i -/ nlinarith
lemma Cbj {ι} [Fintype ι] (l u : ι → ℝ) (h : ∀ i, 0 ≤ l i) (h1 : ∑ i, l i=1) {v : ℝ} (hv : ∑ i, l i*u i ≤ v) (s) : Cb s v ≤ ∑ i, l i*Cb s (u i) := by
  simp only [Cb,mul_left_comm _ (2/√π),← mul_sum]
  --> ⊢ 2 / √π * ∫ (x : ℝ) in Set.Ioo 0 (√s)⁻¹, rexp (-v * x ^ 2) ≤ 2 / √π * ∑ i, l i * ∫ (x : ℝ) in Set.Ioo 0 (√s)⁻¹, rexp (-u i * x ^ 2)
  refine mul_le_mul_of_nonneg_left ?_ (by positivity)
  --> ⊢ ∫ (x : ℝ) in Set.Ioo 0 (√s)⁻¹, rexp (-v * x ^ 2) ≤ ∑ i, l i * ∫ (x : ℝ) in Set.Ioo 0 (√s)⁻¹, rexp (-u i * x ^ 2)
  simp only [← integral_const_mul]
  --> ⊢ … ≤ ∑ x, ∫ (a : ℝ) in Set.Ioo 0 (√s)⁻¹, l x * rexp (-u x * a ^ 2)
  rw [← integral_finsetSum _ fun _ _ => (Cbi _ _).const_mul _]
  --> ⊢ … ≤ ∫ (a : ℝ) in Set.Ioo 0 (√s)⁻¹, ∑ i, l i * rexp (-u i * a ^ 2)
  refine integral_mono (Cbi _ _) (integrable_finsetSum _ fun _ _ => (Cbi _ _).const_mul _) fun x => ?_
  --> x : ℝ  ⊢ rexp (-v * x ^ 2) ≤ ∑ i, l i * rexp (-u i * x ^ 2)
  simpa [mul_comm (x^2)] using jen l u h h1 (sq_nonneg x) hv
lemma CbG {s : ℝ} (h : 0<s) (u) : IntegrableOn (fun t => π*de (s+t) u) (Set.Ioi 0) :=
  Integrable.of_integral_ne_zero (by rw [CbI h]; exact (Cbp h u).ne')
lemma ints2 {α ι κ} [MeasurableSpace α] {μ : Measure α} (s : Finset ι) (t : Finset κ) (f : ι → κ → α → ℝ) (h : ∀ i j, Integrable (f i j) μ) : ∫ x, ∑ i∈s, ∑ j∈t, f i j x ∂μ = ∑ i∈s, ∑ j∈t, ∫ x, f i j x ∂μ := …  -- left out, as it's much like another proof
lemma CbPD {ι} [Fintype ι] (q s : ι → ℝ) (A : ι → Space) (h : ∀ i, 0<s i) : 0 ≤ ∑ i, ∑ j, q i*q j*Cb (s i+s j) (‖A i-A j‖^2) := by
  simp only [fun i j => (CbI (add_pos (h i) (h j)) (‖A i-A j‖^2)).symm,← integral_const_mul]
  --> ⊢ 0 ≤ ∑ x, ∑ x_1, ∫ (a : ℝ) in Set.Ioi 0, q x * q x_1 * (π * de (s x + s x_1 + a) (‖A x - A x_1‖ ^ 2))
  rw [← ints2 _ _ _ fun i j => (CbG (add_pos (h i) (h j)) _).const_mul _]
  --> ⊢ 0 ≤ ∫ (x : ℝ) in Set.Ioi 0, ∑ i, ∑ j, q i * q j * (π * de (s i + s j + x) (‖A i - A j‖ ^ 2))
  refine setIntegral_nonneg measurableSet_Ioi fun t (ht : 0<t) => ?_
  --> t : ℝ;  ht : 0 < t  ⊢ 0 ≤ ∑ i, ∑ j, q i * q j * (π * de (s i + s j + t) (‖A i - A j‖ ^ 2))
  have p (i) : 0<s i+t/2 := by linarith [h i]
  have e (i j) : s i+s j+t=(s i+t/2)+(s j+t/2) := by ring
  simp only [e,← dec (p _) (p _),← integral_const_mul]
  --> ⊢ 0 ≤ ∑ x, ∑ x_1, ∫ (a : Space), q x * q x_1 * (π * (de (s x + t / 2) (‖a - A x‖ ^ 2) * de (s x_1 + t / 2) (‖a - A x_1‖ ^ 2)))
  rw [← ints2 _ _ _ fun i j => ((deci (p i) (p j) _ _).const_mul _).const_mul _]
  --> ⊢ 0 ≤ ∫ (x : Space), ∑ i, ∑ j, q i * q j * (π * (de (s i + t / 2) (‖x - A i‖ ^ 2) * de (s j + t / 2) (‖x - A j‖ ^ 2)))
  refine integral_nonneg fun x => (mul_nonneg pi_pos.le (mul_self_nonneg (∑ i, q i*de (s i+t/2) (‖x-A i‖^2)))).trans_eq ?_
  --> x : Space
  --> ⊢ π * ((∑ i, q i * de (s i + t / 2) (‖x - A i‖ ^ 2)) * ∑ i, q i * de (s i + t / 2) (‖x - A i‖ ^ 2)) = …
  rw [sum_mul_sum]; simp only [mul_sum]; congr! 2; /-> x✝¹ : ι;  a✝¹ : x✝¹ ∈ univ;  x✝ : ι;  a✝ : x✝ ∈ univ  ⊢ π * (q x✝¹ * de (s x✝¹ + t / 2) (‖x - A x✝¹‖ ^ 2) * (q x✝ * de (s x✝ + t / 2) (‖x - A x✝‖ ^ 2))) = q x✝¹ * q x✝ * (π * (de (s x✝¹ + t / 2) (‖x - A x✝¹‖ ^ 2) * de (s x✝ + t / 2) (‖x - A x✝‖ ^ 2))) -/ ring
lemma CbC0 {s t : ℝ} (hs : 0<s) (ht : 0 ≤ t) (A B : Space) : ∫ x, de s (‖x-A‖^2)*∫ v in Set.Ioi 0, π*de (t+v) (‖x-B‖^2) = Cb (s+t) (‖A-B‖^2) := by
  have e : ∀ v ∈ Set.Ioi (0:ℝ), ∫ x, de s (‖x-A‖^2)*(π*de (t+v) (‖x-B‖^2)) = π*de (s+t+v) (‖A-B‖^2) := fun v (hv : 0<v) => by
    --> v : ℝ;  hv : 0 < v
    --> ⊢ ∫ (x : Space), de s (‖x - A‖ ^ 2) * (π * de (t + v) (‖x - B‖ ^ 2)) = π * de (s + t + v) (‖A - B‖ ^ 2)
    simp only [mul_left_comm _ π,integral_const_mul]; /-> ⊢ π * ∫ (a : Space), de s (‖a - A‖ ^ 2) * de (t + v) (‖a - B‖ ^ 2) = π * de (s + t + v) (‖A - B‖ ^ 2) -/ rw [dec hs (by positivity),add_assoc]
  simp only [← integral_const_mul]
  --> ⊢ ∫ (x : Space), ∫ (a : ℝ) in Set.Ioi 0, de s (‖x - A‖ ^ 2) * (π * de (t + a) (‖x - B‖ ^ 2)) = Cb (s + t) (‖A - B‖ ^ 2)
  rw [integral_integral_swap,setIntegral_congr_fun measurableSet_Ioi e,CbI (by positivity)]
  --> ⊢ Integrable (Function.uncurry fun x a => …) (volume.prod (volume.restrict (Set.Ioi 0)))
  rw [integrable_prod_iff' (Measurable.aestronglyMeasurable (by unfold de Function.uncurry; /-> ⊢ Measurable fun a => (fun x a => rexp (-‖x - A‖ ^ 2 / s) / √(π * s) ^ 3 * (π * (rexp (-‖x - B‖ ^ 2 / (t + a)) / √(π * (t + a)) ^ 3))) a.1 a.2 -/ fun_prop))]
  --> ⊢ (∀ᵐ (y : ℝ) ∂volume.restrict (Set.Ioi 0), Integrable (fun x => Function.uncurry (fun x a => …) (x, y)) volume) ∧ Integrable (fun y => ∫ (x : Space), ‖Function.uncurry (fun x a => de s (‖x - A‖ ^ 2) * (π * de (t + a) (‖x - B‖ ^ 2))) (x, y)‖) (volume.restrict (Set.Ioi 0))
  constructor
  --> ⊢ ∀ᵐ (y : ℝ) ∂volume.restrict (Set.Ioi 0), …
  · filter_upwards [ae_restrict_mem measurableSet_Ioi] with v (hv : 0<v)
    --> v : ℝ;  hv : 0 < v  ⊢ Integrable (fun x => Function.uncurry … (x, v)) volume
    simpa only [Function.uncurry,mul_left_comm _ π] using (deci hs (show 0<t+v by positivity) A B).const_mul π
  --> ⊢ Integrable (fun y => ∫ (x : Space), ‖Function.uncurry (fun x a => de s (‖x - A‖ ^ 2) * (π * de (t + a) (‖x - B‖ ^ 2))) (x, y)‖) (volume.restrict (Set.Ioi 0))
  · refine (CbG (show 0<s+t by positivity) (‖A-B‖^2)).congr_fun (fun v hv => ?_) measurableSet_Ioi
    --> v : ℝ;  hv : v ∈ Set.Ioi 0
    --> ⊢ (fun t_1 => π * de (s + t + t_1) (‖A - B‖ ^ 2)) v = ∫ (x : Space), ‖Function.uncurry … (x, v)‖
    simp only [← e v hv]; /-> ⊢ ∫ (x : Space), de s (‖x - A‖ ^ 2) * (π * de (t + v) (‖x - B‖ ^ 2)) = … -/ simp [abs_of_nonneg (de0 _ _),abs_of_pos pi_pos]
lemma CbC1 {s : ℝ} (hs : 0<s) (A B : Space) : ∫ x, de s (‖x-A‖^2)*(1/‖x-B‖) = Cb s (‖A-B‖^2) := by
  simpa only [sbst 0 _ le_rfl (Set.Ioi 0) measurableSet_Ioi (by simp),CbZ (norm_nonneg _),add_zero] using CbC0 hs le_rfl A B
lemma CbC1i {s : ℝ} (hs : 0<s) (A B : Space) : Integrable fun x => de s (‖x-A‖^2)*(1/‖x-B‖) :=
  .of_integral_ne_zero (by rw [CbC1 hs]; /-> ⊢ Cb s (‖A - B‖ ^ 2) ≠ 0 -/ exact (Cbp hs _).ne')
lemma CbC2 {s t : ℝ} (hs : 0<s) (ht : 0<t) (A B : Space) : ∫ z : Space×Space, de s (‖z.1-A‖^2)*(de t (‖z.2-B‖^2)*(1/‖z.2-z.1‖)) = Cb (s+t) (‖A-B‖^2) := by
  have e : ∫ x, ∫ y, de s (‖x-A‖^2)*(de t (‖y-B‖^2)*(1/‖y-x‖)) = Cb (s+t) (‖A-B‖^2) := by
    simp only [integral_const_mul,CbC1 ht,norm_sub_rev B]
    --> ⊢ ∫ (x : Space), de s (‖x - A‖ ^ 2) * Cb t (‖x - B‖ ^ 2) = Cb (s + t) (‖A - B‖ ^ 2)
    simpa only [CbI ht] using CbC0 hs ht.le A B
  refine (integral_prod _ ?_).trans e
  --> ⊢ Integrable (fun z => de s (‖z.1 - A‖ ^ 2) * (de t (‖z.2 - B‖ ^ 2) * (1 / ‖z.2 - z.1‖))) (volume.prod volume)
  rw [integrable_prod_iff (Measurable.aestronglyMeasurable (by unfold de; /-> ⊢ Measurable fun z => rexp (-‖z.1 - A‖ ^ 2 / s) / √(π * s) ^ 3 * (rexp (-‖z.2 - B‖ ^ 2 / t) / √(π * t) ^ 3 * (1 / ‖z.2 - z.1‖)) -/ fun_prop))]
  --> ⊢ (∀ᵐ (x : Space), Integrable (fun y => de s (‖(x, y).1 - A‖ ^ 2) * (de t (‖(x, y).2 - B‖ ^ 2) * (1 / ‖(x, y).2 - (x, y).1‖))) volume) ∧ Integrable (fun x => ∫ (y : Space), ‖de s (‖(x, y).1 - A‖ ^ 2) * (de t (‖(x, y).2 - B‖ ^ 2) * (1 / ‖(x, y).2 - (x, y).1‖))‖) volume
  refine ⟨.of_forall fun x => (CbC1i ht B x).const_mul (de s (‖x-A‖^2)),.of_integral_ne_zero ?_⟩
  --> ⊢ ∫ (a : Space) (y : Space), ‖de s (‖(a, y).1 - A‖ ^ 2) * (de t (‖(a, y).2 - B‖ ^ 2) * (1 / ‖(a, y).2 - (a, y).1‖))‖ ≠ 0
  simp only [norm_mul,norm_div,norm_one,norm_norm,norm_of_nonneg (de0 _ _)]
  --> ⊢ ∫ (a : Space) (y : Space), de s (‖a - A‖ ^ 2) * (de t (‖y - B‖ ^ 2) * (1 / ‖y - a‖)) ≠ 0
  rw [e]; /-> ⊢ Cb (s + t) (‖A - B‖ ^ 2) ≠ 0 -/ exact (Cbp (add_pos hs ht) _).ne'
abbrev ek (k : Fin 3) : Space := EuclideanSpace.single k 1
def Dk (k : Fin 3) (f : Space → ℝ) (x : Space) := fderiv ℝ f x (ek k)
def gs (f : Space → ℝ) (x : Space) := ∑ k, Dk k f x^2
lemma Dkc {f : Space → ℝ} (h : ContDiff ℝ 1 f) (k) : Continuous (Dk k f) := (h.continuous_fderiv one_ne_zero).clm_apply continuous_const
lemma dif {E} [NormedAddCommGroup E] [NormedSpace ℝ E] {f : E → ℝ} (h : ContDiff ℝ 1 f) (x) : DifferentiableAt ℝ f x := h.differentiable one_ne_zero x
lemma fdv (f : Space → ℝ) (x v : Space) : fderiv ℝ f x v = ∑ k, v k*Dk k f x := by
  have : v=∑ k, v k•ek k := by ext i; fin_cases i <;> simp [Fin.sum_univ_three]
  conv_lhs => rw [this]
  simp [Dk]
lemma Dkm {f g : Space → ℝ} (hf : ContDiff ℝ 1 f) (hg : ContDiff ℝ 1 g) (k x) : Dk k (fun x => f x*g x) x = Dk k f x*g x+f x*Dk k g x := by
  simp [Dk,fderiv_fun_mul (dif hf x) (dif hg x)]; ring
lemma Dk1 {f : ℝ → ℝ} {d : ℝ} {x : Space} {j} (h : HasDerivAt f d (x j)) : HasFDerivAt (fun x : Space => f (x j)) (d•(EuclideanSpace.proj j : Space →L[ℝ] ℝ)) x :=
  h.comp_hasFDerivAt x (EuclideanSpace.proj j : Space →L[ℝ] ℝ).hasFDerivAt
lemma Dkp (f d : Fin 3 → ℝ → ℝ) (h : ∀ j x, HasDerivAt (f j) (d j x) x) (k) : Dk k (fun x => ∏ j, f j (x j)) = fun x => ∏ j, (if j=k then d j else f j) (x j) := by
  ext x
  --> x : Space  ⊢ Dk k (fun x => ∏ j, f j (x.ofLp j)) x = ∏ j, (if j = k then d j else f j) (x.ofLp j)
  simp only [Fin.prod_univ_three,Dk]
  --> ⊢ (fderiv ℝ (fun x => f 0 (x.ofLp 0) * f 1 (x.ofLp 1) * f 2 (x.ofLp 2)) x) (ek k) = (if 0 = k then d 0 else f 0) (x.ofLp 0) * (if 1 = k then d 1 else f 1) (x.ofLp 1) * (if 2 = k then d 2 else f 2) (x.ofLp 2)
  rw [(((Dk1 (h 0 (x 0))).fun_mul (Dk1 (h 1 (x 1)))).fun_mul (Dk1 (h 2 (x 2)))).fderiv]
  --> ⊢ ((f 0 (x.ofLp 0) * f 1 (x.ofLp 1)) • d 2 (x.ofLp 2) • EuclideanSpace.proj 2 + f 2 (x.ofLp 2) • (f 0 (x.ofLp 0) • d 1 (x.ofLp 1) • EuclideanSpace.proj 1 + f 1 (x.ofLp 1) • d 0 (x.ofLp 0) • EuclideanSpace.proj 0)) (ek k) = …
  fin_cases k <;> simp <;> ring
lemma Dks {ι} (s : Finset ι) (c : ι → ℝ) (f : ι → Space → ℝ) (h : ∀ i, ContDiff ℝ 1 (f i)) (k x) : Dk k (fun x => ∑ i∈s, c i*f i x) x = ∑ i∈s, c i*Dk k (f i) x := by
  rw [Dk,(HasFDerivAt.fun_sum fun i _ => (dif (h i) x).hasFDerivAt.const_mul (c i)).fderiv]; /-> ⊢ (∑ i ∈ s, c i • fderiv ℝ (f i) x) (ek k) = ∑ i ∈ s, c i * Dk k (f i) x -/ simp [Dk]
def Tf (f : Space → ℝ) := ContDiff ℝ 1 f ∧ HasCompactSupport f
lemma Tf.i {f} (h : Tf f) {F : Space → ℝ} (c : Continuous F) (z : ∀ x, f x=0 → (∀ k, Dk k f x=0) → F x=0) : Integrable F :=
  c.integrable_of_hasCompactSupport (.intro h.2 fun x hx => z x (image_eq_zero_of_notMem_tsupport hx) fun k => by simp [Dk,fderiv_of_notMem_tsupport ℝ hx])
lemma gsc {f} (h : ContDiff ℝ 1 f) : Continuous (gs f) := by have := Dkc h; unfold gs; /-> this : ∀ (k : Fin 3), Continuous (Dk k f)  ⊢ Continuous fun x => ∑ k, Dk k f x ^ 2 -/ fun_prop
lemma Tf.g {f} (h : Tf f) : Integrable (gs f) := h.i (gsc h.1) fun x _ b => by simp [gs,b]
lemma Tf.w {f} (h : Tf f) {W : Space → ℝ} (c : Continuous W) : Integrable fun x => W x*f x^2 := h.i (c.mul (h.1.continuous.pow 2)) fun x a _ => by simp [a]
def L2 (f : Space → ℝ) := Continuous f ∧ MemLp f 2
lemma L2.i {f g} (a : L2 f) (b : L2 g) : Integrable fun x => f x*g x := a.2.integrable_mul b.2
lemma L2.s {ι} (s : Finset ι) {f : ι → Space → ℝ} (h : ∀ i, L2 (f i)) : L2 fun x => ∑ i∈s, f i x := ⟨continuous_finsetSum _ fun i _ => (h i).1,memLp_finsetSum _ fun i _ => (h i).2⟩
lemma L2.c {f} (h : L2 f) (c : ℝ) : L2 fun x => c*f x := ⟨continuous_const.mul h.1,h.2.const_mul c⟩
lemma L2.b {f W : Space → ℝ} (h : L2 f) (c : Continuous W) {C} (b : ∀ x, |W x| ≤ C) : L2 fun x => W x*f x :=
  ⟨c.mul h.1,h.2.of_le_mul (c:=C) (c.mul h.1).aestronglyMeasurable (.of_forall fun x => by simp only [norm_mul]; gcongr; /-> ⊢ ‖W x‖ ≤ C -/ exact b x)⟩
def Tr (Q : (Space → ℝ) → ℝ) (t : ℝ) := ∃ (ι : Type) (_ : Fintype ι) (a : ι → Space → ℝ), (∀ i, L2 (a i)) ∧ ∑ i, (∫ x, a i x^2) ≤ t ∧ ∀ f, Tf f → Q f ≤ ∑ i, (∫ x, a i x*f x)^2
def Bd (k : ℝ) (W : Space → ℝ) (t : ℝ) := Tr (fun f => ∫ x, (W x*f x^2-k/2*gs f x)) t
lemma Tf.q {f} (h : Tf f) {W : Space → ℝ} (c : Continuous W) (k : ℝ) : Integrable fun x => W x*f x^2-k/2*gs f x := (h.w c).sub (h.g.const_mul _)
lemma isum2 {α ι κ} [MeasurableSpace α] {μ : Measure α} (s : Finset ι) (t : Finset κ) (c : ι → ℝ) (d : κ → ℝ) (f : ι → α → ℝ) (g : κ → α → ℝ) (h : ∀ i j, Integrable (fun x => f i x*g j x) μ) : ∫ x, (∑ i∈s, c i*f i x)*(∑ j∈t, d j*g j x) ∂μ = ∑ i∈s, c i*∑ j∈t, d j*∫ x, f i x*g j x ∂μ := by
  simp only [sum_mul_sum]; simp only [mul_sum,← integral_const_mul]
  --> ⊢ ∫ (x : α), ∑ i ∈ s, ∑ j ∈ t, c i * f i x * (d j * g j x) ∂μ = ∑ x ∈ s, ∑ x_1 ∈ t, ∫ (a : α), c x * (d x_1 * (f x a * g x_1 a)) ∂μ
  rw [← ints2 _ _ _ fun i j => ((h i j).const_mul _).const_mul _]; congr! 4; /-> x✝² : α;  x✝¹ : ι;  a✝¹ : x✝¹ ∈ s;  x✝ : κ;  a✝ : x✝ ∈ t  ⊢ c x✝¹ * f x✝¹ x✝² * (d x✝ * g x✝ x✝²) = c x✝¹ * (d x✝ * (f x✝¹ x✝² * g x✝ x✝²)) -/ ring
end
section
section
variable {V : Type} [AddCommGroup V] [Module ℝ V]
structure PF (B : V →ₗ[ℝ] V →ₗ[ℝ] ℝ) : Prop where
  s : ∀ x y, B x y=B y x
  p : ∀ x, 0 ≤ B x x
variable {B S E K U : V →ₗ[ℝ] V →ₗ[ℝ] ℝ}
macro "bl" l:(Lean.Parser.Tactic.location)? : tactic => `(tactic| simp only [map_add,map_sub,map_smul,map_neg,map_zero,LinearMap.zero_apply,LinearMap.neg_apply,LinearMap.add_apply,LinearMap.sub_apply,LinearMap.smul_apply,smul_eq_mul] $(l)?)
lemma PF.y (h : PF B) (x y) {g : ℝ} (hg : 0< g) : 2*B x y ≤ B x x/g+g*B y y := by
  have := h.p (x-g•y)
  --> this : 0 ≤ (B (x - g • y)) (x - g • y)
  bl at this; rw [h.s y x] at this; field_simp; /-> this : 0 ≤ (B x) x - g * (B x) y - g * ((B x) y - g * (B y) y)  ⊢ 2 * (B x) y * g ≤ (B x) x + g ^ 2 * (B y) y -/ linarith
lemma PF.z (h : PF B) {x} (hx : B x x=0) (y) : B x y=0 := by
  have := discrim_le_zero (a:=0) (b:=2*B x y) (c:=B y y) fun t => by
    --> t : ℝ  ⊢ 0 ≤ 0 * (t * t) + 2 * (B x) y * t + (B y) y
    have := h.p (t•x+y); bl at this; rw [h.s y x,hx] at this; /-> this : 0 ≤ t * (t * 0 + (B x) y) + (t * (B x) y + (B y) y) -/ linarith
  --> this : discrim 0 (2 * (B x) y) ((B y) y) ≤ 0
  simpa [discrim] using this
lemma PF.proj (h : PF B) {s : Set V} (hs : s.Finite) : ∀ f, ∃ y∈Submodule.span ℝ s, ∀ p∈Submodule.span ℝ s, B p (f-y)=0 := by
  induction s,hs using Set.Finite.induction_on with
  --> ⊢ ∀ (f : V), ∃ y ∈ Submodule.span ℝ ∅, ∀ p ∈ Submodule.span ℝ ∅, (B p) (f - y) = 0
  | empty => simp
  | @insert a s _ _ ih =>
    --> a : V;  a✝ : a ∉ s
    --> ih : ∀ (f : V), ∃ y ∈ Submodule.span ℝ s, ∀ p ∈ Submodule.span ℝ s, (B p) (f - y) = 0
    --> ⊢ ∀ (f : V), ∃ y ∈ Submodule.span ℝ (insert a s), ∀ p ∈ Submodule.span ℝ (insert a s), (B p) (f - y) = 0
    intro f
    --> f : V
    obtain ⟨y,hy,e⟩ := ih f
    --> y : V;  hy : y ∈ Submodule.span ℝ s;  e : ∀ p ∈ Submodule.span ℝ s, (B p) (f - y) = 0
    obtain ⟨z,hz,e'⟩ := ih a
    --> z : V;  hz : z ∈ Submodule.span ℝ s;  e' : ∀ p ∈ Submodule.span ℝ s, (B p) (a - z) = 0
    obtain ⟨c,hc⟩ : ∃ c, B (a-z) (f-y)=c*B (a-z) (a-z) := by
      by_cases k : B (a-z) (a-z)=0
      --> k : (B (a - z)) (a - z) = 0
      · exact ⟨0,by rw [h.z k]; /-> ⊢ 0 = 0 * (B (a - z)) (a - z) -/ simp⟩
      --> k : ¬(B (a - z)) (a - z) = 0
      · exact ⟨_,(div_mul_cancel₀ _ k).symm⟩
    refine ⟨c•a+(y-c•z),Submodule.mem_span_insert.2 ⟨c,_,sub_mem hy (Submodule.smul_mem _ _ hz),rfl⟩,fun p hp => ?_⟩
    --> p : V;  hp : p ∈ Submodule.span ℝ (insert a s)  ⊢ (B p) (f - (c • a + (y - c • z))) = 0
    obtain ⟨d,q,hq,rfl⟩ := Submodule.mem_span_insert.1 hp
    --> d : ℝ;  q : V;  hq : q ∈ Submodule.span ℝ s;  hp : d • a + q ∈ Submodule.span ℝ (insert a s)
    --> ⊢ (B (d • a + q)) (f - (c • a + (y - c • z))) = 0
    have a1 := e q hq; have a2 := e z hz; have a3 := e' q hq; have a4 := e' z hz
    --> a1 : (B q) (f - y) = 0;  a2 : (B z) (f - y) = 0;  a3 : (B q) (a - z) = 0;  a4 : (B z) (a - z) = 0
    bl at a1 a2 a3 a4 hc ⊢
    --> a1 : (B q) f - (B q) y = 0;  a2 : (B z) f - (B z) y = 0;  a3 : (B q) a - (B q) z = 0
    --> a4 : (B z) a - (B z) z = 0
    --> hc : (B a) f - (B z) f - ((B a) y - (B z) y) = c * ((B a) a - (B z) a - ((B a) z - (B z) z))
    --> ⊢ d * (B a) f + (B q) f - (c * (d * (B a) a + (B q) a) + (d * (B a) y + (B q) y - c * (d * (B a) z + (B q) z))) = 0
    linear_combination d*(hc+a2-c*a4)+a1-c*a3
lemma ladder (hS : PF S) (hE : PF E) (s : ℕ → Set V) (hf : ∀ l, (s l).Finite) (hm : Monotone s)
    (h : ∀ l, ∀ p∈Submodule.span ℝ (s (l+1)), ∃ q∈Submodule.span ℝ (s l), ∀ G, E p G=l*(l+1)*S p G+S q G) (k : ℕ) :
    ∀ l F, (∀ p∈Submodule.span ℝ (s l), S p F=0) → ∀ p∈Submodule.span ℝ (s (l+k)), l*(l+1)*(2*S p F-S p p) ≤ E F F := by
  induction k with
  | zero =>
    --> ⊢ ∀ (l : ℕ) (F : V), … → ∀ p ∈ Submodule.span ℝ (s (l + 0)), …
    intro l F o p hp
    --> l : ℕ;  F : V;  o : ∀ p ∈ Submodule.span ℝ (s l), (S p) F = 0;  p : V
    --> hp : p ∈ Submodule.span ℝ (s (l + 0))
    rw [o p hp]; /-> ⊢ ↑l * (↑l + 1) * (2 * 0 - (S p) p) ≤ (E F) F -/ exact (mul_nonpos_of_nonneg_of_nonpos (by positivity) (by linarith [hS.p p])).trans (hE.p F)
  | succ k ih =>
    --> ih : ∀ (l : ℕ) (F : V), (∀ p ∈ Submodule.span ℝ (s l), (S p) F = 0) → ∀ p ∈ Submodule.span ℝ (s (l + k)), ↑l * (↑l + 1) * (2 * (S p) F - (S p) p) ≤ (E F) F
    --> ⊢ ∀ (l : ℕ) (F : V), … → ∀ p ∈ Submodule.span ℝ (s (l + (k + 1))), …
    intro l F o p hp
    --> l : ℕ;  F : V;  o : ∀ p ∈ Submodule.span ℝ (s l), (S p) F = 0;  p : V
    --> hp : p ∈ Submodule.span ℝ (s (l + (k + 1)))
    obtain ⟨y,hy,e⟩ := hS.proj (hf (l+1)) F
    --> y : V;  hy : y ∈ Submodule.span ℝ (s (l + 1))
    --> e : ∀ p ∈ Submodule.span ℝ (s (l + 1)), (S p) (F - y) = 0
    obtain ⟨q,hq,r⟩ := h l y hy
    --> q : V;  hq : q ∈ Submodule.span ℝ (s l);  r : ∀ (G : V), (E y) G = ↑l * (↑l + 1) * (S y) G + (S q) G
    have a := ih (l+1) _ e (p-y) (sub_mem (Submodule.span_mono (hm (by omega)) hp) (Submodule.span_mono (hm (by omega)) hy))
    --> a : ↑(l + 1) * (↑(l + 1) + 1) * (2 * (S (p - y)) (F - y) - (S (p - y)) (p - y)) ≤ (E (F - y)) (F - y)
    have b : l*(l+1)*(2*S (p-y) (F-y)-S (p-y) (p-y)) ≤ E (F-y) (F-y) := by
      rcases le_total 0 (2*S (p-y) (F-y)-S (p-y) (p-y)) with z|z
      --> z : 0 ≤ 2 * (S (p - y)) (F - y) - (S (p - y)) (p - y)
      · refine le_trans ?_ a; /-> ⊢ … ≤ ↑(l + 1) * (↑(l + 1) + 1) * (2 * (S (p - y)) (F - y) - (S (p - y)) (p - y)) -/ gcongr <;> omega
      --> z : 2 * (S (p - y)) (F - y) - (S (p - y)) (p - y) ≤ 0
      · exact (mul_nonpos_of_nonneg_of_nonpos (by positivity) z).trans (hE.p _)
    have c := e q (Submodule.span_mono (hm (by omega)) hq)
    --> c : (S q) (F - y) = 0
    bl at b c
    --> b : ↑l * (↑l + 1) * (2 * ((S p) F - (S y) F - ((S p) y - (S y) y)) - ((S p) p - (S y) p - ((S p) y - (S y) y))) ≤ (E F) F - (E y) F - ((E F) y - (E y) y)
    --> c : (S q) F - (S q) y = 0
    simp only [hE.s F y,r,hS.s y p] at b
    --> b : ↑l * (↑l + 1) * (… - ((S p) p - (S p) y - ((S p) y - (S y) y))) ≤ (E F) F - (↑l * (↑l + 1) * (S y) F + (S q) F) - (↑l * (↑l + 1) * (S y) F + (S q) F - (↑l * (↑l + 1) * (S y) y + (S q) y))
    linarith [o q hq]
def lc (n : ℕ) (c : ℕ → ℝ) (φ : ℕ → V) := ∑ i∈range n, c i•φ i
def qf (n : ℕ) (m : ℕ → ℕ → ℝ) (x : ℕ → ℝ) := ∑ i∈range n, ∑ j∈range n, x i*m i j*x j
lemma lcl (B : V →ₗ[ℝ] V →ₗ[ℝ] ℝ) (n c φ g) : B (lc n c φ) g=∑ i∈range n, c i*B (φ i) g := by simp [lc]
lemma lcr (B : V →ₗ[ℝ] ℝ) (n c φ) : B (lc n c φ)=∑ i∈range n, c i*B (φ i) := by simp [lc]
lemma lcq (B : V →ₗ[ℝ] V →ₗ[ℝ] ℝ) (n c φ) : B (lc n c φ) (lc n c φ)=qf n (fun i j => B (φ i) (φ j)) c := by
  rw [lcl]; simp only [lcr,qf,mul_sum]; congr! 2; /-> a✝¹ : x✝¹ ∈ range n;  a✝ : x✝ ∈ range n  ⊢ c x✝¹ * (c x✝ * (B (φ x✝¹)) (φ x✝)) = c x✝¹ * (B (φ x✝¹)) (φ x✝) * c x✝ -/ ring
lemma qfa (n a b x) : qf n (fun i j => a i j+b i j) x=qf n a x+qf n b x := by simp [qf,mul_add,add_mul,sum_add_distrib]
lemma qfs (n a b x) : qf n (fun i j => a i j-b i j) x=qf n a x-qf n b x := by simp [qf,mul_sub,sub_mul]
lemma qfm (n c a x) : qf n (fun i j => c*a i j) x=c*qf n a x := by simp only [qf,mul_sum]; congr! 2; ring
lemma qfv (n c a x) : qf n (fun i j => a i j/c) x=qf n a x/c := by simp only [div_eq_inv_mul,qfm]
lemma qfd (n) (d x : ℕ → ℝ) : qf n (fun i j => if i=j then d i else 0) x=∑ i∈range n, d i*x i^2 := sum_congr rfl fun i hi => by simp [mem_range.1 hi]; ring
lemma qfS (n) (s : Finset ℕ) (a : ℕ → ℕ → ℕ → ℝ) (x) : qf n (fun i j => ∑ k∈s, a k i j) x=∑ k∈s, qf n (a k) x := by
  simp only [qf,mul_sum,sum_mul]; rw [sum_comm (s:=s)]; exact sum_congr rfl fun _ _ => sum_comm
lemma qfr (n) (a x : ℕ → ℝ) : qf n (fun i j => a i*a j) x=(∑ i∈range n, x i*a i)^2 := by rw [sq,sum_mul_sum,qf]; congr! 2; ring
lemma qfc {n a b} (h : ∀ i< n, ∀ j< n, a i j=b i j) (x) : qf n a x=qf n b x := sum_congr rfl fun i hi => sum_congr rfl fun j hj => by rw [h i (mem_range.1 hi) j (mem_range.1 hj)]
lemma qfC (n m a) (C : ℕ → ℕ → ℝ) (x) : qf m (fun k l => ∑ i∈range n, C k i*∑ j∈range n, C l j*a i j) x=qf n a fun i => ∑ k∈range m, x k*C k i := by
  simp only [mul_sum,qfS]
  --> ⊢ ∑ x_1 ∈ range n, ∑ k ∈ range n, qf m (fun i j => C i x_1 * (C j k * a x_1 k)) x = …
  refine sum_congr rfl fun i _ => sum_congr rfl fun j _ => ?_
  --> i : ℕ;  x✝¹ : i ∈ range n;  j : ℕ;  x✝ : j ∈ range n
  --> ⊢ qf m (fun i_1 j_1 => C i_1 i * (C j_1 j * a i j)) x = (fun i => ∑ k ∈ range m, x k * C k i) i * a i j * (fun i => ∑ k ∈ range m, x k * C k i) j
  rw [sum_mul,sum_mul_sum,qf]; congr! 2; /-> a✝¹ : x✝¹ ∈ range m;  a✝ : x✝ ∈ range m  ⊢ x x✝¹ * (C x✝¹ i * (C x✝ j * a i j)) * x x✝ = x x✝¹ * C x✝¹ i * a i j * (x x✝ * C x✝ j) -/ ring
lemma gapT (hK : PF K) (hU : PF U) (n m : ℕ) (φ : ℕ → V) (ℓ : ℕ → V →ₗ[ℝ] ℝ) (R C : ℕ → ℕ → ℝ) (e γ : ℝ) (g : V)
    (o : ∀ d, K (lc n d φ) g=0) (hc : ∀ f, (∀ j< m, ℓ j f=0) → U f f ≤ e*K f f)
    (hr : ∀ d, 2*U (lc n d φ) g ≤ qf n R d/γ+γ*K g g) {η : ℝ} (hη : 0<η)
    (hp : ∀ x, 0 ≤ qf m (fun k l => (∑ i∈range n, C k i*∑ j∈range n, C l j*(U (φ i) (φ j)-e*K (φ i) (φ j)-R i j/γ))-if k=l then η else 0) x)
    (R0 : ∀ d, 0 ≤ qf n R d/γ) : U g g ≤ (e+γ)*K g g := by
  let ex (x : Fin m → ℝ) (k : ℕ) := if h : k< m then x ⟨k,h⟩ else 0
  let P : (Fin m → ℝ) →ₗ[ℝ] V := Fintype.linearCombination ℝ fun k => lc n (C k) φ
  have H (x) : ∃ d, P x=lc n d φ ∧ η*∑ k, x k^2 ≤ U (P x) (P x)-e*K (P x) (P x)-qf n R d/γ := by
    have a : P x=lc n (fun i => ∑ k∈range m, ex x k*C k i) φ := by
      simp only [P,Fintype.linearCombination_apply,lc,smul_sum,sum_smul,smul_smul]
      --> ⊢ ∑ x_1, ∑ x_2 ∈ range n, (x x_1 * C (↑x_1) x_2) • φ x_2 = ∑ x_1 ∈ range n, ∑ i ∈ range m, (ex x i * C i x_1) • φ x_1
      rw [sum_comm]; congr! 1; /-> a✝ : x✝ ∈ range n  ⊢ ∑ x_1, (x x_1 * C (↑x_1) x✝) • φ x✝ = ∑ i ∈ range m, (ex x i * C i x✝) • φ x✝ -/ simp [sum_range,ex]
    refine ⟨_,a,?_⟩
    --> ⊢ η * ∑ k, x k ^ 2 ≤ (U (P x)) (P x) - e * (K (P x)) (P x) - (qf n R fun i => ∑ k ∈ range m, ex x k * C k i) / γ
    have := hp (ex x)
    --> this : 0 ≤ qf m (fun k l => ∑ i ∈ range n, C k i * ∑ j ∈ range n, C l j * ((U (φ i)) (φ j) - e * (K (φ i)) (φ j) - R i j / γ) - if k = l then η else 0) (ex x)
    rw [qfs,qfC,qfd,qfs,qfs,qfm,qfv,← lcq,← lcq,← a,sum_range (fun i => η*_)] at this
    --> this : 0 ≤ (U (P x)) (P x) - e * (K (P x)) (P x) - (qf n R fun i => ∑ k ∈ range m, ex x k * C k i) / γ - ∑ i, η * ex x ↑i ^ 2
    simpa [ex,mul_sum] using this
  let T := LinearMap.pi fun j : Fin m => ℓ j ∘ₗ P
  have : Function.Injective T := by
    rw [injective_iff_map_eq_zero]; intro x hx
    --> x : Fin m → ℝ;  hx : T x = 0  ⊢ x = 0
    obtain ⟨d,_,b⟩ := H x
    --> d : ℕ → ℝ;  left✝ : P x = lc n d φ
    --> b : η * ∑ k, x k ^ 2 ≤ (U (P x)) (P x) - e * (K (P x)) (P x) - qf n R d / γ
    have := hc (P x) fun j hj => congrFun hx ⟨j,hj⟩
    --> this : (U (P x)) (P x) ≤ e * (K (P x)) (P x)
    have z : ∑ k, x k^2 ≤ 0 := by nlinarith [R0 d]
    ext k; /-> k : Fin m  ⊢ x k = 0 k -/ simpa using (single_le_sum (fun k _ => sq_nonneg (x k)) (mem_univ k)).trans z
  obtain ⟨x,hx⟩ := LinearMap.injective_iff_surjective.1 this fun j => ℓ j g
  --> x : Fin m → ℝ;  hx : T x = fun j => (ℓ ↑j) g
  obtain ⟨d,a,b⟩ := H x
  --> d : ℕ → ℝ;  a : P x = lc n d φ
  --> b : η * ∑ k, x k ^ 2 ≤ (U (P x)) (P x) - e * (K (P x)) (P x) - qf n R d / γ
  have c := hc (P x-g) fun j hj => by rw [map_sub,sub_eq_zero]; /-> j : ℕ;  hj : j < m  ⊢ (ℓ j) (P x) = (ℓ j) g -/ exact congrFun hx ⟨j,hj⟩
  --> c : (U (P x - g)) (P x - g) ≤ e * (K (P x - g)) (P x - g)
  rw [a] at b c; bl at c; rw [hK.s g,hU.s g,o] at c
  --> b : η * ∑ k, x k ^ 2 ≤ (U (lc n d φ)) (lc n d φ) - e * (K (lc n d φ)) (lc n d φ) - qf n R d / γ
  --> c : (U (lc n d φ)) (lc n d φ) - (U (lc n d φ)) g - ((U (lc n d φ)) g - (U g) g) ≤ e * ((K (lc n d φ)) (lc n d φ) - 0 - (0 - (K g) g))
  linarith [hr d,show 0 ≤ η*∑ k, x k^2 by positivity]
def AtB (K U : V →ₗ[ℝ] V →ₗ[ℝ] ℝ) (n : ℕ) (φ : ℕ → V) (t e : ℝ) (ν : ℕ → ℝ) := ∀ h g, (∀ i< n, K (φ i) g=0) → U (h+g) (h+g) ≤ (1+t)*U h h-∑ i∈range n, ν i*U (φ i) h^2+e*K g g
lemma atT (hU : PF U) (n : ℕ) (φ : ℕ → V) (R : ℕ → ℕ → ℝ) (e γ t : ℝ) (ν : ℕ → ℝ) (ht : 0< t) (g h : V)
    (hg : U g g ≤ e*K g g) (hr : ∀ d, 2*U (lc n d φ) g ≤ qf n R d/γ+γ*K g g)
    (hp : ∀ x, 0 ≤ qf n (fun i j => (if i=j then t*t/ν i else 0)-t*U (φ i) (φ j)-R i j/γ) x) :
    U (h+g) (h+g) ≤ (1+t)*U h h-∑ i∈range n, ν i*U (φ i) h^2+((1+1/t)*e+γ)*K g g := by
  let d := fun i => ν i*U (φ i) h/t
  have a := hp d
  --> a : 0 ≤ qf n (fun i j => (if i = j then t * t / ν i else 0) - t * (U (φ i)) (φ j) - R i j / γ) d
  rw [qfs,qfs,qfd,qfm,qfv,← lcq] at a
  --> a : 0 ≤ ∑ i ∈ range n, t * t / ν i * d i ^ 2 - t * (U (lc n d φ)) (lc n d φ) - qf n R d / γ
  have b := hU.y g (h-lc n d φ) ht
  --> b : 2 * (U g) (h - lc n d φ) ≤ (U g) g / t + t * (U (h - lc n d φ)) (h - lc n d φ)
  have c : ∑ i∈range n, t*t/ν i*d i^2=∑ i∈range n, ν i*U (φ i) h^2 := by congr! 1; simp only [d]; /-> a✝ : x✝ ∈ range n  ⊢ t * t / ν x✝ * (ν x✝ * (U (φ x✝)) h / t) ^ 2 = ν x✝ * (U (φ x✝)) h ^ 2 -/ field_simp
  have c' : t*U (lc n d φ) h=∑ i∈range n, ν i*U (φ i) h^2 := by rw [lcl,mul_sum]; congr! 1; simp only [d]; /-> a✝ : x✝ ∈ range n  ⊢ t * (ν x✝ * (U (φ x✝)) h / t * (U (φ x✝)) h) = ν x✝ * (U (φ x✝)) h ^ 2 -/ field_simp
  bl at b ⊢; rw [hU.s g (lc _ _ _),hU.s h (lc _ _ _)] at b
  --> b : 2 * ((U g) h - (U (lc n d φ)) g) ≤ (U g) g / t + t * ((U h) h - (U (lc n d φ)) h - ((U (lc n d φ)) h - (U (lc n d φ)) (lc n d φ)))
  --> ⊢ (U h) h + (U g) h + ((U h) g + (U g) g) ≤ …
  have := mul_le_mul_of_nonneg_left hg (show 0 ≤ 1+1/t by positivity)
  --> this : (1 + 1 / t) * (U g) g ≤ (1 + 1 / t) * (e * (K g) g)
  linear_combination this+a+b+c-2*c'+hr d+hU.s h g
lemma molT (hK : PF K) (U : ℕ → V →ₗ[ℝ] V →ₗ[ℝ] ℝ) (N n m : ℕ) (Φ X : ℕ → V) (gi : ℕ → ℕ → ℕ) (t e w : ℕ → ℝ) (ν : ℕ → ℕ → ℝ)
    (hg : ∀ A<3, ∀ i< n, gi A i<N) (hA : ∀ A<3, AtB K (U A) n (fun i => Φ (gi A i)) (t A) (e A) (ν A)) (hw : ∀ A<3, 0 ≤ w A) (he : ∑ A∈range 3, w A*e A ≤ 1)
    (hX : ∀ k, ∃ c, X k=lc N c Φ)
    (hp : ∀ x, 0 ≤ qf N (fun i j => K (Φ i) (Φ j)+∑ k∈range m, K (X k) (Φ i)*K (X k) (Φ j)-∑ A∈range 3, w A*((1+t A)*U A (Φ i) (Φ j)-∑ k∈range n, ν A k*(U A (Φ (gi A k)) (Φ i)*U A (Φ (gi A k)) (Φ j)))) x) (f : V) :
    ∑ A∈range 3, w A*U A f f-K f f ≤ ∑ k∈range m, K (X k) f^2 := by
  obtain ⟨y,hy,o⟩ := hK.proj ((range N).finite_toSet.image Φ) f
  --> y : V;  hy : y ∈ Submodule.span ℝ (Φ '' ↑(range N))
  --> o : ∀ p ∈ Submodule.span ℝ (Φ '' ↑(range N)), (K p) (f - y) = 0
  obtain ⟨c,hc⟩ := (Submodule.mem_span_image_finset_iff_exists_fun' ℝ).1 hy
  --> c : ℕ → ℝ;  hc : ∑ i ∈ range N, c i • Φ i = y
  change lc N c Φ=y at hc
  obtain ⟨g,rfl⟩ : ∃ g, f=y+g := ⟨f-y,by abel⟩
  --> ⊢ ∑ A ∈ range 3, w A * ((U A) (y + g)) (y + g) - (K (y + g)) (y + g) ≤ ∑ k ∈ range m, (K (X k)) (y + g) ^ 2
  rw [add_sub_cancel_left] at o
  --> o : ∀ p ∈ Submodule.span ℝ (Φ '' ↑(range N)), (K p) g = 0
  have o1 (i) (hi : i<N) := o (Φ i) (Submodule.subset_span ⟨i,by simpa,rfl⟩)
  --> o1 : ∀ i < N, (K (Φ i)) g = 0
  have o2 (k) : K (X k) g=0 := by
    obtain ⟨c,h⟩ := hX k; rw [h,lcl]; /-> hc : lc N c✝ Φ = y;  h : X k = lc N c Φ  ⊢ ∑ i ∈ range N, c i * (K (Φ i)) g = 0 -/ exact sum_eq_zero fun i hi => by simp [o1 i (mem_range.1 hi)]
  have a := hp c
  --> a : 0 ≤ qf N (fun i j => (K (Φ i)) (Φ j) + ∑ k ∈ range m, (K (X k)) (Φ i) * (K (X k)) (Φ j) - ∑ A ∈ range 3, w A * ((1 + t A) * ((U A) (Φ i)) (Φ j) - ∑ k ∈ range n, ν A k * (((U A) (Φ (gi A k))) (Φ i) * ((U A) (Φ (gi A k))) (Φ j)))) c
  simp only [qfs,qfa,qfS,qfm,qfr,← lcq,← lcr,hc] at a
  --> a : 0 ≤ (K y) y + ∑ x ∈ range m, (K (X x)) y ^ 2 - ∑ x ∈ range 3, w x * ((1 + t x) * ((U x) y) y - ∑ x_1 ∈ range n, ν x x_1 * ((U x) (Φ (gi x x_1))) y ^ 2)
  have b := sum_le_sum (s:=range 3) fun A h => mul_le_mul_of_nonneg_left (hA A (mem_range.1 h) y g fun i hi => o1 _ (hg A (mem_range.1 h) i hi)) (hw A (mem_range.1 h))
  --> b : ∑ i ∈ range 3, w i * ((U i) (y + g)) (y + g) ≤ ∑ i ∈ range 3, w i * ((1 + t i) * ((U i) y) y - ∑ i_1 ∈ range n, ν i i_1 * ((U i) ((fun i_2 => Φ (gi i i_2)) i_1)) y ^ 2 + e i * (K g) g)
  simp only [mul_add (w _),sum_add_distrib,← mul_assoc (w _),← sum_mul] at b
  --> b : … ≤ ∑ x ∈ range 3, w x * ((1 + t x) * ((U x) y) y - ∑ x_1 ∈ range n, ν x x_1 * ((U x) (Φ (gi x x_1))) y ^ 2) + (∑ i ∈ range 3, w i * e i) * (K g) g
  have d : K (y+g) (y+g)=K y y+K g g := by bl; rw [hK.s g y,o y hy]; /-> ⊢ (K y) y + 0 + (0 + (K g) g) = (K y) y + (K g) g -/ ring
  simp only [d,map_add (K _),o2,add_zero,LinearMap.add_apply,hK.s g y,o y hy]
  --> ⊢ ∑ A ∈ range 3, w A * ((U A) (y + g)) (y + g) - ((K y) y + (K g) g) ≤ ∑ x ∈ range m, (K (X x)) y ^ 2
  nlinarith [hK.p g]
def mkF {α} [MeasurableSpace α] (μ : Measure α) (W : α → ℝ) (L : V → α → ℝ) (ha : ∀ f g x, L (f+g) x=L f x+L g x) (hs : ∀ (c:ℝ) f x, L (c•f) x=c*L f x) (hi : ∀ f g, Integrable (fun x => W x*L f x*L g x) μ) : V →ₗ[ℝ] V →ₗ[ℝ] ℝ :=
  LinearMap.mk₂ ℝ (fun f g => ∫ x, W x*L f x*L g x ∂μ)
    (fun a b c => by simp only [ha,mul_add,add_mul]; /-> ⊢ ∫ (x : α), W x * L a x * L c x + W x * L b x * L c x ∂μ = ∫ (x : α), W x * L a x * L c x ∂μ + ∫ (x : α), W x * L b x * L c x ∂μ -/ exact integral_add (hi _ _) (hi _ _))
    (fun a b c => by simp only [hs,smul_eq_mul,← integral_const_mul]; congr! 2; /-> x✝ : α  ⊢ W x✝ * (a * L b x✝) * L c x✝ = a * (W x✝ * L b x✝ * L c x✝) -/ ring)
    (fun a b c => by simp only [ha,mul_add,add_mul]; /-> ⊢ ∫ (x : α), W x * L a x * L b x + W x * L a x * L c x ∂μ = ∫ (x : α), W x * L a x * L b x ∂μ + ∫ (x : α), W x * L a x * L c x ∂μ -/ exact integral_add (hi _ _) (hi _ _))
    (fun a b c => by simp only [hs,smul_eq_mul,← integral_const_mul]; congr! 2; /-> x✝ : α  ⊢ W x✝ * L b x✝ * (a * L c x✝) = a * (W x✝ * L b x✝ * L c x✝) -/ ring)
lemma mkP {α} [MeasurableSpace α] {μ : Measure α} {W} {L : V → α → ℝ} {a b c} (h : ∀ x, 0 ≤ W x) : PF (mkF μ W L a b c) :=
  ⟨fun f g => by simp only [mkF,LinearMap.mk₂_apply]; congr! 2; ring,fun f => integral_nonneg fun x => by simpa [mul_assoc] using mul_nonneg (h x) (mul_self_nonneg (L f x))⟩
end
def PD (n : ℕ) (a : ℕ → ℕ → ℝ) := ∀ x, 0 ≤ qf n (fun i j => if j ≤ i then a i j else a j i) x
lemma PD.step {n k : ℕ} {a : ℕ → ℕ → ℝ} (p : (if k< n then a 0 0 else 1)>0) (h : PD (n-(k+1)) fun i j => if j ≤ i then a (i+1) (j+1)-a (i+1) 0*(a (j+1) 0/a 0 0) else 0) : PD (n-k) a := by
  intro x
  --> x : ℕ → ℝ  ⊢ 0 ≤ qf (n - k) (fun i j => if j ≤ i then a i j else a j i) x
  by_cases c : k< n
  swap
  --> c : ¬k < n
  · simp [show n-k=0 by omega,qf]
  --> c : k < n
  rw [if_pos c] at p
  --> p : a 0 0 > 0
  rw [show n-k=n-(k+1)+1 by omega]
  --> ⊢ 0 ≤ qf (n - (k + 1) + 1) (fun i j => if j ≤ i then a i j else a j i) x
  generalize n-(k+1)=m at *
  --> m : ℕ
  --> h : PD m fun i j => if j ≤ i then a (i + 1) (j + 1) - a (i + 1) 0 * (a (j + 1) 0 / a 0 0) else 0
  --> ⊢ 0 ≤ qf (m + 1) (fun i j => if j ≤ i then a i j else a j i) x
  have b := h fun i => x (i+1)
  --> b : 0 ≤ qf m (fun i j => if j ≤ i then (fun i j => if j ≤ i then a (i + 1) (j + 1) - a (i + 1) 0 * (a (j + 1) 0 / a 0 0) else 0) i j else (fun i j => if j ≤ i then a (i + 1) (j + 1) - a (i + 1) 0 * (a (j + 1) 0 / a 0 0) else 0) j i) fun i => x (i + 1)
  rw [qfc (b:=fun i j => (if j ≤ i then a (i+1) (j+1) else a (j+1) (i+1))-a (i+1) 0*a (j+1) 0/a 0 0) (fun i _ j _ => by dsimp; split_ifs <;> first | omega | ring),qfs,qfv,qfr] at b
  --> b : 0 ≤ (qf m (fun i j => if j ≤ i then a (i + 1) (j + 1) else a (j + 1) (i + 1)) fun i => x (i + 1)) - (∑ i ∈ range m, x (i + 1) * a (i + 1) 0) ^ 2 / a 0 0
  simp only [qf,sum_range_succ',sum_add_distrib,add_le_add_iff_right,Nat.zero_le,if_true,Nat.le_zero,Nat.add_one_ne_zero,if_false,← sum_mul] at b ⊢
  --> b : 0 ≤ ∑ x_1 ∈ range m, ∑ x_2 ∈ range m, (x (x_1 + 1) * if x_2 ≤ x_1 then a (x_1 + 1) (x_2 + 1) else a (x_2 + 1) (x_1 + 1)) * x (x_2 + 1) - …
  --> ⊢ 0 ≤ ∑ x_1 ∈ range m, ∑ x_2 ∈ range m, (x (x_1 + 1) * if x_2 ≤ x_1 then a (x_1 + 1) (x_2 + 1) else a (x_2 + 1) (x_1 + 1)) * x (x_2 + 1) + ∑ x_1 ∈ range m, x 0 * a (x_1 + 1) 0 * x (x_1 + 1) + (∑ k ∈ range m, x (k + 1) * a (k + 1) 0 + x 0 * a 0 0) * x 0
  rw [show ∑ i∈range m, x 0*a (i+1) 0*x (i+1)=x 0*∑ i∈range m, x (i+1)*a (i+1) 0 by rw [mul_sum]; congr! 1; /-> a✝ : x✝ ∈ range m  ⊢ x 0 * a (x✝ + 1) 0 * x (x✝ + 1) = x 0 * (x (x✝ + 1) * a (x✝ + 1) 0) -/ ring]
  --> ⊢ 0 ≤ … + x 0 * ∑ i ∈ range m, x (i + 1) * a (i + 1) 0 + …
  generalize ∑ i∈range m, x (i+1)*a (i+1) 0=s at *
  --> s : ℝ;  b : 0 ≤ … - s ^ 2 / a 0 0  ⊢ 0 ≤ … + x 0 * s + (s + x 0 * a 0 0) * x 0
  have : 0 ≤ s^2/a 0 0+2*s*x 0+a 0 0*x 0^2 := by field_simp; /-> ⊢ 0 * a 0 0 ≤ s * (s + a 0 0 * 2 * x 0) + a 0 0 ^ 2 * x 0 ^ 2 -/ nlinarith [sq_nonneg (s+a 0 0*x 0)]
  linarith
end
section
abbrev Sp := Metric.sphere (0:Space) 1
def sg : Measure Sp := (volume : Measure Space).toSphere
instance : IsFiniteMeasure sg := by unfold sg; infer_instance
lemma spi {f : Sp → ℝ} (h : Continuous f) : Integrable f sg := h.integrable_of_hasCompactSupport (.of_compactSpace _)
lemma spn (w : Sp) : w.1 0^2+w.1 1^2+w.1 2^2=1 := by simpa [Fin.sum_univ_three] using (nsq w.1).symm
lemma spr (w : Sp) {r : ℝ} (h : 0 ≤ r) : ‖r•w.1‖=r := by simp [norm_smul,h]
lemma spc {F : ℝ → Sp → ℝ} (h : Continuous fun z : ℝ×Sp => F z.1 z.2) : Continuous fun r => ∫ w, F r w ∂sg := by
  simpa using continuous_parametric_integral_of_continuous (μ:=sg) (f:=F) h isCompact_univ
lemma polar {F : Space → ℝ} (h : Integrable F) : IntegrableOn (fun r : ℝ => r^2*∫ w, F (r•w.1) ∂sg) (Set.Ioi 0) ∧ ∫ x, F x=∫ r in Set.Ioi (0:ℝ), r^2*∫ w, F (r•w.1) ∂sg := …  -- left out, as it's proved elsewhere
lemma spd {F G : ℝ → Sp → ℝ} (hF : Continuous fun z : ℝ×Sp => F z.1 z.2) (hG : Continuous fun z : ℝ×Sp => G z.1 z.2) (d : ∀ r w, HasDerivAt (F · w) (G r w) r) (r) : HasDerivAt (fun r => ∫ w, F r w ∂sg) (∫ w, G r w ∂sg) r := by
  obtain ⟨C,hC⟩ := ((isCompact_closedBall r 1).prod isCompact_univ).exists_bound_of_continuousOn hG.continuousOn
  --> C : ℝ;  hC : ∀ x ∈ Metric.closedBall r 1 ×ˢ Set.univ, ‖G x.1 x.2‖ ≤ C
  have a (r) : Integrable (F r) sg := spi (hF.comp (Continuous.prodMk_right r))
  exact (hasDerivAt_integral_of_dominated_loc_of_deriv_le (F':=G) (bound:=fun _ => C) (Metric.closedBall_mem_nhds r one_pos) (.of_forall fun r => (a r).1) (a r) (spi (hG.comp (Continuous.prodMk_right r))).1 (.of_forall fun w x hx => hC (x,w) ⟨hx,trivial⟩) (integrable_const _) (.of_forall fun w x _ => d x w)).2
def Lr (j k : Fin 3) (f : Space → ℝ) (x : Space) := x j*Dk k f x-x k*Dk j f x
lemma Lrc {f} (h : ContDiff ℝ 1 f) (j k) : Continuous (Lr j k f) := by have := Dkc h; unfold Lr; /-> this : ∀ (k : Fin 3), Continuous (Dk k f)  ⊢ Continuous fun x => x.ofLp j * Dk k f x - x.ofLp k * Dk j f x -/ fun_prop
lemma Dkx (j k x) : Dk k (fun x => x j) x=if j=k then 1 else 0 := by
  rw [Dk,(Dk1 (hasDerivAt_id' (x j))).fderiv]; simp
lemma Tf.d0 {f} (h : Tf f) (k) : Integrable (Dk k f) ∧ ∫ x, Dk k f x=0 := by
  have i := h.i (Dkc h.1 k) fun _ _ b => b k
  --> i : Integrable (Dk k f) volume
  refine ⟨i,?_⟩
  --> ⊢ ∫ (x : Space), Dk k f x = 0
  simpa [Dk] using integral_mul_fderiv_eq_neg_fderiv_mul_of_integrable (μ:=volume) (f:=fun _ => (1:ℝ)) (g:=f) (v:=ek k) (by simp) (by simp; exact i) (by simpa using h.i h.1.continuous fun _ a _ => a) (by simp) fun x _ => dif h.1 x
lemma Dkr {b : ℝ → ℝ} {d} {x : Space} (h : HasDerivAt b d (‖x‖^2)) (k) : Dk k (fun x => b (‖x‖^2)) x=2*d*x k := by
  have : HasFDerivAt (fun x : Space => b (‖x‖^2)) _ x := h.comp_hasFDerivAt x (hasStrictFDerivAt_norm_sq x).hasFDerivAt
  --> this : HasFDerivAt (fun x => b (‖x‖ ^ 2)) (d • 2 • (innerSL ℝ) x) x
  rw [Dk,this.fderiv]; simp [EuclideanSpace.inner_single_right]; /-> ⊢ d * (2 * x.ofLp k) = 2 * d * x.ofLp k -/ ring
lemma cs_ball {E} [NormedAddCommGroup E] [ProperSpace E] {f : E → ℝ} (R : ℝ) (h : ∀ x, R<‖x‖ → f x=0) : HasCompactSupport f :=
  .intro (isCompact_closedBall 0 R) fun x hx => h x (by simpa using hx)
lemma rot0 {f} (h : ContDiff ℝ 1 f) (j k) : ∫ w, Lr j k f w.1 ∂sg=0 := by
  have c := Lrc h j k
  --> c : Continuous (Lr j k f)
  let I (r : ℝ) := ∫ w, Lr j k f (r•w.1) ∂sg
  have cI : Continuous I := spc (by fun_prop)
  by_contra ne
  --> ne : ¬∫ (w : ↑Sp), Lr j k f ↑w ∂sg = 0  ⊢ False
  have p : 0<I 1*I 1 := by simpa [I] using ne
  obtain ⟨e,e0,he⟩ := Metric.eventually_nhds_iff.1 ((show Continuous fun u => I 1*I (√u) by fun_prop).continuousAt (x:=1) |>.eventually (lt_mem_nhds (show 0<I 1*I (√1) by simpa only [sqrt_one] using p)))
  --> e : ℝ;  e0 : e > 0;  he : ∀ ⦃y : ℝ⦄, dist y 1 < e → 0 < I 1 * I √y
  let b : ContDiffBump (1:ℝ) := ⟨e/2,e,by linarith,by linarith⟩
  have cb : ContDiff ℝ 1 fun x : Space => b (‖x‖^2) := b.contDiff.comp (contDiff_norm_sq ℝ)
  have cx (j) : ContDiff ℝ 1 fun x : Space => x j := by fun_prop
  have t (j) : Tf fun x => b (‖x‖^2)*(x j*f x) := ⟨cb.mul ((cx j).mul h),cs_ball (1+e) fun x hx => by
    --> c : Continuous (Lr j✝ k f);  I : ℝ → (fun x => ℝ) j✝;  ne : ¬∫ (w : ↑Sp), Lr j✝ k f ↑w ∂sg = 0
    --> x : Space;  hx : 1 + e < ‖x‖  ⊢ ↑b (‖x‖ ^ 2) * (x.ofLp j * f x) = 0
    rw [b.zero_of_le_dist (le_trans (by change e ≤ ‖x‖^2-1; nlinarith) (le_abs_self _)),zero_mul]⟩
  have z := polar (((t j).d0 k).1.sub ((t k).d0 j).1)
  simp only [Pi.sub_apply] at z
  rw [integral_sub ((t j).d0 k).1 ((t k).d0 j).1,((t j).d0 k).2,((t k).d0 j).2] at z
  --> z : IntegrableOn (fun r => r ^ 2 * ∫ (w : ↑Sp), Dk k (fun x => ↑b (‖x‖ ^ 2) * (x.ofLp j * f x)) (r • ↑w) - Dk j (fun x => ↑b (‖x‖ ^ 2) * (x.ofLp k * f x)) (r • ↑w) ∂sg) (Set.Ioi 0) volume ∧ 0 - 0 = ∫ (r : ℝ) in Set.Ioi 0, r ^ 2 * ∫ (w : ↑Sp), Dk k (fun x => ↑b (‖x‖ ^ 2) * (x.ofLp j * f x)) (r • ↑w) - Dk j (fun x => ↑b (‖x‖ ^ 2) * (x.ofLp k * f x)) (r • ↑w) ∂sg
  have q (x) : Dk k (fun x => b (‖x‖^2)*(x j*f x)) x-Dk j (fun x => b (‖x‖^2)*(x k*f x)) x=b (‖x‖^2)*Lr j k f x := by
    simp only [Dkm cb ((cx _).mul h),Dkm (cx _) h,Dkx,Dkr (dif b.contDiff _).hasDerivAt,Lr,eq_comm (a:=k)]; /-> ⊢ 2 * deriv (↑b) (‖x‖ ^ 2) * x.ofLp k * (x.ofLp j * f x) + ↑b (‖x‖ ^ 2) * ((if j = k then 1 else 0) * f x + x.ofLp j * Dk k f x) - (2 * deriv (↑b) (‖x‖ ^ 2) * x.ofLp j * (x.ofLp k * f x) + ↑b (‖x‖ ^ 2) * ((if j = k then 1 else 0) * f x + x.ofLp k * Dk j f x)) = ↑b (‖x‖ ^ 2) * (x.ofLp j * Dk k f x - x.ofLp k * Dk j f x) -/ ring
  simp only [q,norm_smul,norm_eq_of_mem_sphere,mul_one,norm_eq_abs,sq_abs,integral_const_mul,sub_self] at z
  --> z : IntegrableOn (fun r => r ^ 2 * (↑b (r ^ 2) * ∫ (a : ↑Sp), Lr j k f (r • ↑a) ∂sg)) (Set.Ioi 0) volume ∧ 0 = ∫ (r : ℝ) in Set.Ioi 0, r ^ 2 * (↑b (r ^ 2) * ∫ (a : ↑Sp), Lr j k f (r • ↑a) ∂sg)
  have bc := b.continuous
  --> bc : Continuous ↑b
  have := (integral_eq_zero_iff_of_nonneg_ae (by
    --> ⊢ 0 ≤ᵐ[volume.restrict (Set.Ioi 0)] fun x => I 1 * (x ^ 2 * (↑b (x ^ 2) * ∫ (a : ↑Sp), Lr j k f (x • ↑a) ∂sg))
    filter_upwards [ae_restrict_mem measurableSet_Ioi] with r (hr : 0< r)
    --> r : ℝ;  hr : 0 < r  ⊢ 0 r ≤ I 1 * (r ^ 2 * (↑b (r ^ 2) * ∫ (a : ↑Sp), Lr j k f (r • ↑a) ∂sg))
    change 0 ≤ I 1*(r^2*(b (r^2)*I r))
    by_cases d : dist (r^2) 1< e
    --> d : dist (r ^ 2) 1 < e
    · have := he d; rw [sqrt_sq hr.le] at this
      --> this : 0 < I 1 * I r
      linarith [mul_nonneg (mul_nonneg (sq_nonneg r) (b.nonneg' (r^2))) this.le]
    --> d : ¬dist (r ^ 2) 1 < e
    · simp [b.zero_of_le_dist (not_lt.1 d)]) (z.1.const_mul (I 1))).1 (by rw [integral_const_mul,← z.2,mul_zero])
  --> this : (fun x => I 1 * (x ^ 2 * (↑b (x ^ 2) * ∫ (a : ↑Sp), Lr j k f (x • ↑a) ∂sg))) =ᵐ[volume.restrict (Set.Ioi 0)] 0
  have := Measure.eqOn_open_of_ae_eq (f:=fun r => I 1*(r^2*(b (r^2)*I r))) this isOpen_Ioi (by fun_prop) continuousOn_const (show (1:ℝ)∈Set.Ioi 0 by simp)
  --> this : (fun r => I 1 * (r ^ 2 * (↑b (r ^ 2) * I r))) 1 = 0 1
  simp [b.one_of_mem_closedBall (Metric.mem_closedBall_self b.rIn_pos.le)] at this
  --> this : I 1 = 0
  simp [this] at p
def C1 : Submodule ℝ (Space → ℝ) where
  carrier := {f | ContDiff ℝ 1 f}
  add_mem' a b := ContDiff.add (𝕜:=ℝ) (n:=1) a b
  zero_mem' := contDiff_const (𝕜:=ℝ) (n:=1) (c:=(0:ℝ))
  smul_mem' c _ h := ContDiff.const_smul (𝕜:=ℝ) (n:=1) c h
lemma C1d (f : C1) : ContDiff ℝ 1 f.1 := f.2
@[fun_prop] lemma C1c (f : C1) : Continuous f.1 := (C1d f).continuous
@[fun_prop] lemma C1l (f : C1) (j k) : Continuous (Lr j k f.1) := Lrc f.2 j k
lemma Dka {f g} (a : ContDiff ℝ 1 f) (b : ContDiff ℝ 1 g) (k x) : Dk k (f+g) x=Dk k f x+Dk k g x := by simp [Dk,fderiv_add (dif a x) (dif b x)]
lemma Dkl {f} (a : ContDiff ℝ 1 f) (c : ℝ) (k x) : Dk k (c•f) x=c*Dk k f x := by simp [Dk,fderiv_const_smul (dif a x)]
def S0 := mkF sg (fun _ => 1) (fun (f : C(Sp,ℝ)) w => f w) (by simp) (by simp) fun _ _ => spi (by fun_prop)
lemma S0p : PF S0 := mkP (by simp)
lemma S0e (f g) : S0 f g=∫ w, f w*g w ∂sg := by simp [S0,mkF]
def rs : C1 →ₗ[ℝ] C(Sp,ℝ) := ⟨⟨fun f => ⟨fun w => f.1 w.1,by fun_prop⟩,fun _ _ => rfl⟩,fun _ _ => rfl⟩
@[simp] lemma rse (f w) : rs f w=f.1 w.1 := rfl
def SS := S0.compl₁₂ rs rs
lemma SSp : PF SS := ⟨fun _ _ => S0p.s _ _,fun _ => S0p.p _⟩
lemma SSe (f g) : SS f g=∫ w, f.1 w.1*g.1 w.1 ∂sg := S0e _ _
def E0 (j k) := mkF sg (fun _ => 1) (fun (f : C1) w => Lr j k f.1 w.1) (fun f g x => by simp [Lr,Dka f.2 g.2]; ring) (fun c f x => by simp [Lr,Dkl f.2]; ring) fun _ _ => spi (by fun_prop)
def EE := E0 0 1+E0 1 2+E0 2 0
lemma EEp : PF EE := by
  have p (j k) : PF (E0 j k) := mkP (by simp)
  exact ⟨fun x y => by simp only [EE,LinearMap.add_apply,(p _ _).s x y],fun x => add_nonneg (add_nonneg ((p _ _).p x) ((p _ _).p x)) ((p _ _).p x)⟩
def mo (a b c : ℕ) : C1 := ⟨fun x => x 0^a*x 1^b*x 2^c,show ContDiff ℝ 1 _ by fun_prop⟩
lemma moe (a b c x) : (mo a b c).1 x=x 0^a*x 1^b*x 2^c := rfl
def lap (a b c : ℕ) : C1 := ((a*(a-1):ℕ):ℝ)•mo (a-2) b c+((b*(b-1):ℕ):ℝ)•mo a (b-2) c+((c*(c-1):ℕ):ℝ)•mo a b (c-2)
lemma moD (a b c k x) : Dk k (mo a b c).1 x=![a*(mo (a-1) b c).1 x,b*(mo a (b-1) c).1 x,c*(mo a b (c-1)).1 x] k := by
  have : HasFDerivAt (mo a b c).1 _ x := ((Dk1 (hasDerivAt_pow a (x 0))).fun_mul (Dk1 (hasDerivAt_pow b (x 1)))).fun_mul (Dk1 (hasDerivAt_pow c (x 2)))
  --> this : HasFDerivAt (↑(mo a b c)) ((x.ofLp 0 ^ a * x.ofLp 1 ^ b) • (↑c * x.ofLp 2 ^ (c - 1)) • EuclideanSpace.proj 2 + x.ofLp 2 ^ c • (x.ofLp 0 ^ a • (↑b * x.ofLp 1 ^ (b - 1)) • EuclideanSpace.proj 1 + x.ofLp 1 ^ b • (↑a * x.ofLp 0 ^ (a - 1)) • EuclideanSpace.proj 0)) x
  rw [Dk,this.fderiv]; /-> ⊢ ((x.ofLp 0 ^ a * x.ofLp 1 ^ b) • (↑c * x.ofLp 2 ^ (c - 1)) • EuclideanSpace.proj 2 + x.ofLp 2 ^ c • (x.ofLp 0 ^ a • (↑b * x.ofLp 1 ^ (b - 1)) • EuclideanSpace.proj 1 + x.ofLp 1 ^ b • (↑a * x.ofLp 0 ^ (a - 1)) • EuclideanSpace.proj 0)) (ek k) = … -/ fin_cases k <;> simp [moe] <;> ring
lemma moE (a b c : ℕ) (G) : EE (mo a b c) G=(a+b+c)*(a+b+c+1)*SS (mo a b c) G-SS (lap a b c) G := by
  have P (j k) (s t : ℝ) (f g : C1) (h : ∀ x, Lr j k (mo a b c).1 x=s*f.1 x+t*g.1 x) : E0 j k (mo a b c) G= ∫ w, -(s*Lr j k f.1 w.1+t*Lr j k g.1 w.1)*G.1 w.1 ∂sg := by
    simp only [E0,mkF,LinearMap.mk₂_apply,h]
    --> ⊢ ∫ (x : ↑Sp), 1 * (s * ↑f ↑x + t * ↑g ↑x) * Lr j k ↑G ↑x ∂sg = …
    rw [← sub_eq_zero,← integral_sub (spi (by fun_prop)) (spi (by fun_prop)),← rot0 ((C1d (s•f+t•g)).mul G.2) j k]
    --> ⊢ ∫ (a : ↑Sp), 1 * (s * ↑f ↑a + t * ↑g ↑a) * Lr j k ↑G ↑a - -(s * Lr j k ↑f ↑a + t * Lr j k ↑g ↑a) * ↑G ↑a ∂sg = ∫ (w : ↑Sp), Lr j k (fun x => ↑(s • f + t • g) x * ↑G x) ↑w ∂sg
    congr! 2
    --> x✝ : ↑Sp
    --> ⊢ 1 * (s * ↑f ↑x✝ + t * ↑g ↑x✝) * Lr j k ↑G ↑x✝ - -(s * Lr j k ↑f ↑x✝ + t * Lr j k ↑g ↑x✝) * ↑G ↑x✝ = Lr j k … ↑x✝
    simp only [Lr,Dkm (C1d (s•f+t•g)) G.2]
    --> ⊢ 1 * (s * ↑f ↑x✝ + t * ↑g ↑x✝) * ((↑x✝).ofLp j * Dk k ↑G ↑x✝ - (↑x✝).ofLp k * Dk j ↑G ↑x✝) - -(s * ((↑x✝).ofLp j * Dk k ↑f ↑x✝ - (↑x✝).ofLp k * Dk j ↑f ↑x✝) + t * ((↑x✝).ofLp j * Dk k ↑g ↑x✝ - (↑x✝).ofLp k * Dk j ↑g ↑x✝)) * ↑G ↑x✝ = (↑x✝).ofLp j * (Dk k ↑(s • f + t • g) ↑x✝ * ↑G ↑x✝ + ↑(s • f + t • g) ↑x✝ * Dk k ↑G ↑x✝) - (↑x✝).ofLp k * (Dk j ↑(s • f + t • g) ↑x✝ * ↑G ↑x✝ + ↑(s • f + t • g) ↑x✝ * Dk j ↑G ↑x✝)
    simp only [Submodule.coe_add,Dka (C1d (s•f)) (C1d (t•g))]
    --> ⊢ … = (↑x✝).ofLp j * ((Dk k ↑(s • f) ↑x✝ + Dk k ↑(t • g) ↑x✝) * ↑G ↑x✝ + (↑(s • f) + ↑(t • g)) ↑x✝ * Dk k ↑G ↑x✝) - (↑x✝).ofLp k * ((Dk j ↑(s • f) ↑x✝ + Dk j ↑(t • g) ↑x✝) * ↑G ↑x✝ + (↑(s • f) + ↑(t • g)) ↑x✝ * Dk j ↑G ↑x✝)
    simp [Dkl f.2,Dkl g.2]; /-> ⊢ (s * ↑f ↑x✝ + t * ↑g ↑x✝) * … - (-(t * …) + -(s * ((↑x✝).ofLp j * Dk k ↑f ↑x✝ - (↑x✝).ofLp k * Dk j ↑f ↑x✝))) * ↑G ↑x✝ = (↑x✝).ofLp j * ((s * Dk k ↑f ↑x✝ + t * Dk k ↑g ↑x✝) * ↑G ↑x✝ + (s * ↑f ↑x✝ + t * ↑g ↑x✝) * Dk k ↑G ↑x✝) - (↑x✝).ofLp k * ((s * Dk j ↑f ↑x✝ + t * Dk j ↑g ↑x✝) * ↑G ↑x✝ + (s * ↑f ↑x✝ + t * ↑g ↑x✝) * Dk j ↑G ↑x✝) -/ ring
  simp only [EE,LinearMap.add_apply,SSe]
  --> ⊢ ((E0 0 1) (mo a b c)) G + ((E0 1 2) (mo a b c)) G + ((E0 2 0) (mo a b c)) G = (↑a + ↑b + ↑c) * (↑a + ↑b + ↑c + 1) * ∫ (w : ↑Sp), ↑(mo a b c) ↑w * ↑G ↑w ∂sg - ∫ (w : ↑Sp), ↑(lap a b c) ↑w * ↑G ↑w ∂sg
  rw [P 0 1 b (-a) (mo (a+1) (b-1) c) (mo (a-1) (b+1) c) (fun x => by simp [Lr,moD,moe]; ring),P 1 2 c (-b) (mo a (b+1) (c-1)) (mo a (b-1) (c+1)) (fun x => by simp [Lr,moD,moe]; ring),P 2 0 a (-c) (mo (a-1) b (c+1)) (mo (a+1) b (c-1)) (fun x => by simp [Lr,moD,moe]; ring),← integral_const_mul,← integral_add,← integral_add,← integral_sub]
  · refine congrArg _ (funext fun w => ?_)
    --> w : ↑Sp
    --> ⊢ -(↑b * Lr 0 1 ↑(mo (a + 1) (b - 1) c) ↑w + -↑a * Lr 0 1 ↑(mo (a - 1) (b + 1) c) ↑w) * ↑G ↑w + -(↑c * Lr 1 2 ↑(mo a (b + 1) (c - 1)) ↑w + -↑b * Lr 1 2 ↑(mo a (b - 1) (c + 1)) ↑w) * ↑G ↑w + -(↑a * Lr 2 0 ↑(mo (a - 1) b (c + 1)) ↑w + -↑c * Lr 2 0 ↑(mo (a + 1) b (c - 1)) ↑w) * ↑G ↑w = (↑a + ↑b + ↑c) * (↑a + ↑b + ↑c + 1) * (↑(mo a b c) ↑w * ↑G ↑w) - ↑(lap a b c) ↑w * ↑G ↑w
    rw [← mul_one ((lap a b c).1 w.1)]
    --> ⊢ … = … - ↑(lap a b c) ↑w * 1 * ↑G ↑w
    conv_rhs => arg 2; rw [← spn w]
    --> ⊢ … = … - ↑(lap a b c) ↑w * ((↑w).ofLp 0 ^ 2 + (↑w).ofLp 1 ^ 2 + (↑w).ofLp 2 ^ 2) * ↑G ↑w
    simp only [Lr,moD,lap]
    rcases a with _|_|a <;> rcases b with _|_|b <;> rcases c with _|_|c <;> simp [moe] <;> ring
  --> ⊢ Integrable (fun a_1 => (↑a + ↑b + ↑c) * (↑a + ↑b + ↑c + 1) * (↑(mo a b c) ↑a_1 * ↑G ↑a_1)) sg
  all_goals exact spi (by fun_prop)
def ms (l : ℕ) : Set C1 := {f | ∃ a b c, a+b+c< l ∧ f=mo a b c}
lemma msm : Monotone ms := fun _ _ h _ ⟨a,b,c,d,e⟩ => ⟨a,b,c,by omega,e⟩
lemma msi {a b c l} (h : a+b+c< l) : mo a b c∈Submodule.span ℝ (ms l) := Submodule.subset_span ⟨a,b,c,h,rfl⟩
lemma lapm {a b c l} (h : a+b+c ≤ l) : lap a b c∈Submodule.span ℝ (ms l) := by
  refine add_mem (add_mem ?_ ?_) ?_
  --> ⊢ ↑(a * (a - 1)) • mo (a - 2) b c ∈ Submodule.span ℝ (ms l)
  · rcases a with _|a; simp; /-> h : a + 1 + b + c ≤ l  ⊢ ↑((a + 1) * (a + 1 - 1)) • mo (a + 1 - 2) b c ∈ Submodule.span ℝ (ms l) -/ exact Submodule.smul_mem _ _ (msi (by omega))
  --> ⊢ ↑(b * (b - 1)) • mo a (b - 2) c ∈ Submodule.span ℝ (ms l)
  · rcases b with _|a; simp; /-> h : a✝ + (a + 1) + c ≤ l  ⊢ ↑((a + 1) * (a + 1 - 1)) • mo a✝ (a + 1 - 2) c ∈ Submodule.span ℝ (ms l) -/ exact Submodule.smul_mem _ _ (msi (by omega))
  --> ⊢ ↑(c * (c - 1)) • mo a b (c - 2) ∈ Submodule.span ℝ (ms l)
  · rcases c with _|a; simp; /-> h : a✝ + b + (a + 1) ≤ l  ⊢ ↑((a + 1) * (a + 1 - 1)) • mo a✝ b (a + 1 - 2) ∈ Submodule.span ℝ (ms l) -/ exact Submodule.smul_mem _ _ (msi (by omega))
lemma poin (l : ℕ) (F : C1) (h : ∀ a b c, a+b+c< l → SS (mo a b c) F=0) : l*(l+1)*SS F F ≤ EE F F := by
  have L := fun k => ladder SSp EEp ms (fun l => ((range l×ˢrange l×ˢrange l).finite_toSet.image fun z => mo z.1 z.2.1 z.2.2).subset (by rintro _ ⟨a,b,c,d,rfl⟩; exact ⟨(a,b,c),by simp; omega,rfl⟩)) msm (fun l p hp => by
    --> h : ∀ (a b c : ℕ), a + b + c < l✝ → (SS (mo a b c)) F = 0;  k : ℕ;  p : ↥C1
    --> hp : p ∈ Submodule.span ℝ (ms (l + 1))
    --> ⊢ ∃ q ∈ Submodule.span ℝ (ms l), ∀ (G : ↥C1), (EE p) G = ↑l * (↑l + 1) * (SS p) G + (SS q) G
    induction hp using Submodule.span_induction with
    | mem x hx =>
      --> x : ↥C1;  hx : x ∈ ms (l + 1)
      --> ⊢ ∃ q ∈ Submodule.span ℝ (ms l), ∀ (G : ↥C1), (EE x) G = ↑l * (↑l + 1) * (SS x) G + (SS q) G
      obtain ⟨a,b,c,d,rfl⟩ := hx
      --> a b c : ℕ;  d : a + b + c < l + 1
      --> ⊢ ∃ q ∈ Submodule.span ℝ (ms l), ∀ (G : ↥C1), (EE (mo a b c)) G = ↑l * (↑l + 1) * (SS (mo a b c)) G + (SS q) G
      refine ⟨((a+b+c)*(a+b+c+1)-l*(l+1):ℝ)•mo a b c-lap a b c,sub_mem ?_ (lapm (by omega)),fun G => by rw [moE]; bl; /-> G : ↥C1  ⊢ (↑a + ↑b + ↑c) * (↑a + ↑b + ↑c + 1) * (SS (mo a b c)) G - (SS (lap a b c)) G = ↑l * (↑l + 1) * (SS (mo a b c)) G + (((↑a + ↑b + ↑c) * (↑a + ↑b + ↑c + 1) - ↑l * (↑l + 1)) * (SS (mo a b c)) G - (SS (lap a b c)) G) -/ ring⟩
      --> ⊢ ((↑a + ↑b + ↑c) * (↑a + ↑b + ↑c + 1) - ↑l * (↑l + 1)) • mo a b c ∈ Submodule.span ℝ (ms l)
      by_cases e : a+b+c=l
      --> e : a + b + c = l
      · simp [← e]
      --> e : ¬a + b + c = l
      · exact Submodule.smul_mem _ _ (msi (by omega))
    --> ⊢ ∃ q ∈ Submodule.span ℝ (ms l), ∀ (G : ↥C1), (EE 0) G = ↑l * (↑l + 1) * (SS 0) G + (SS q) G
    | zero => exact ⟨0,zero_mem _,by simp⟩
    --> x y : ↥C1;  hx✝ : x ∈ Submodule.span ℝ (ms (l + 1));  hy✝ : y ∈ Submodule.span ℝ (ms (l + 1))
    --> a : ∃ q ∈ Submodule.span ℝ (ms l), ∀ (G : ↥C1), (EE x) G = ↑l * (↑l + 1) * (SS x) G + (SS q) G
    --> b : ∃ q ∈ Submodule.span ℝ (ms l), ∀ (G : ↥C1), (EE y) G = ↑l * (↑l + 1) * (SS y) G + (SS q) G
    --> ⊢ ∃ q ∈ Submodule.span ℝ (ms l), ∀ (G : ↥C1), (EE (x + y)) G = ↑l * (↑l + 1) * (SS (x + y)) G + (SS q) G
    | add x y _ _ a b => obtain ⟨p,a,e⟩ := a; obtain ⟨q,b,f⟩ := b; /-> a : p ∈ Submodule.span ℝ (ms l);  e : ∀ (G : ↥C1), (EE x) G = ↑l * (↑l + 1) * (SS x) G + (SS p) G;  q : ↥C1;  b : q ∈ Submodule.span ℝ (ms l);  f : ∀ (G : ↥C1), (EE y) G = ↑l * (↑l + 1) * (SS y) G + (SS q) G -/ exact ⟨p+q,add_mem a b,fun G => by bl; rw [e,f]; /-> G : ↥C1  ⊢ ↑l * (↑l + 1) * (SS x) G + (SS p) G + (↑l * (↑l + 1) * (SS y) G + (SS q) G) = ↑l * (↑l + 1) * ((SS x) G + (SS y) G) + ((SS p) G + (SS q) G) -/ ring⟩
    --> c : ℝ;  x : ↥C1;  hx✝ : x ∈ Submodule.span ℝ (ms (l + 1))
    --> a : ∃ q ∈ Submodule.span ℝ (ms l), ∀ (G : ↥C1), (EE x) G = ↑l * (↑l + 1) * (SS x) G + (SS q) G
    --> ⊢ ∃ q ∈ Submodule.span ℝ (ms l), ∀ (G : ↥C1), (EE (c • x)) G = ↑l * (↑l + 1) * (SS (c • x)) G + (SS q) G
    | smul c x _ a => obtain ⟨p,a,e⟩ := a; exact ⟨c•p,Submodule.smul_mem _ _ a,fun G => by bl; rw [e]; ring⟩) k l F
    (fun p hp => (Submodule.span_le (p:=LinearMap.ker (SS.flip F))).2 (by rintro _ ⟨a,b,c,d,rfl⟩; exact h a b c d) hp)
  --> L : ∀ (k : ℕ), ∀ p ∈ Submodule.span ℝ (ms (l + k)), ↑l * (↑l + 1) * (2 * (SS p) F - (SS p) p) ≤ (EE F) F
  let X (k : Fin 3) : C(Sp,ℝ) := ⟨fun w => w.1 k,by fun_prop⟩
  let A := (MvPolynomial.aeval (R:=ℝ) X).range
  have sep : A.SeparatesPoints := fun x y ne => by
    --> x y : ↑Sp;  ne : x ≠ y  ⊢ ∃ f ∈ (fun f => ⇑f) '' ↑A, f x ≠ f y
    obtain ⟨k,hk⟩ : ∃ k, x.1 k≠y.1 k := by contrapose! ne; ext k; /-> ne : ∀ (k : Fin 3), (↑x).ofLp k = (↑y).ofLp k;  k : Fin 3  ⊢ (↑x).ofLp k = (↑y).ofLp k -/ exact ne k
    exact ⟨X k,⟨X k,⟨.X k,by simp⟩,rfl⟩,hk⟩
  have P (q : MvPolynomial (Fin 3) ℝ) : ∃ k, ∃ p∈Submodule.span ℝ (ms (l+k)), MvPolynomial.aeval X q=rs p := by
    induction q using MvPolynomial.induction_on' with
    --> u : Fin 3 →₀ ℕ;  a : ℝ
    --> ⊢ ∃ k, ∃ p ∈ Submodule.span ℝ (ms (l + k)), (MvPolynomial.aeval X) ((MvPolynomial.monomial u) a) = rs p
    | monomial u a => exact ⟨u 0+u 1+u 2+1,a•mo (u 0) (u 1) (u 2),Submodule.smul_mem _ _ (msi (by omega)),by ext w; /-> w : ↑Sp  ⊢ ((MvPolynomial.aeval X) ((MvPolynomial.monomial u) a)) w = (rs (a • mo (u 0) (u 1) (u 2))) w -/ simp [MvPolynomial.aeval_monomial,Fin.prod_univ_three,moe,X]⟩
    | add _ _ a b =>
      --> a : ∃ k, ∃ p ∈ Submodule.span ℝ (ms (l + k)), (MvPolynomial.aeval X) p✝ = rs p
      --> b : ∃ k, ∃ p ∈ Submodule.span ℝ (ms (l + k)), (MvPolynomial.aeval X) q✝ = rs p
      --> ⊢ ∃ k, ∃ p ∈ Submodule.span ℝ (ms (l + k)), (MvPolynomial.aeval X) (p✝ + q✝) = rs p
      obtain ⟨k,p,a,e⟩ := a; obtain ⟨j,q,b,f⟩ := b
      --> k : ℕ;  p : ↥C1;  a : p ∈ Submodule.span ℝ (ms (l + k));  e : (MvPolynomial.aeval X) p✝ = rs p;  j : ℕ
      --> q : ↥C1;  b : q ∈ Submodule.span ℝ (ms (l + j));  f : (MvPolynomial.aeval X) q✝ = rs q
      exact ⟨k+j,p+q,add_mem (Submodule.span_mono (msm (by omega)) a) (Submodule.span_mono (msm (by omega)) b),by simp [e,f]⟩
  have ci {Φ : C(Sp,ℝ) → Sp → ℝ} (h : Continuous fun z : C(Sp,ℝ)×Sp => Φ z.1 z.2) : Continuous fun r => ∫ w, Φ r w ∂sg := by
    simpa [continuousOn_univ] using continuousOn_integral_of_compact_support (μ:=sg) (f:=Φ) (s:=Set.univ) isCompact_univ h.continuousOn (by simp)
  have cl : IsClosed {p : C(Sp,ℝ) | l*(l+1)*(2*S0 p (rs F)-S0 p p) ≤ EE F F} := by
    simp only [S0e]
    --> ⊢ IsClosed {p | ↑l * (↑l + 1) * (2 * ∫ (w : ↑Sp), p w * (rs F) w ∂sg - ∫ (w : ↑Sp), p w * p w ∂sg) ≤ (EE F) F}
    exact isClosed_le (continuous_const.mul ((continuous_const.mul (ci (by fun_prop))).sub (ci (by fun_prop)))) continuous_const
  have : l*(l+1)*(2*SS F F-SS F F) ≤ EE F F := closure_minimal (s:=(A : Set C(Sp,ℝ))) (by
    --> ⊢ ↑A ⊆ {p | ↑l * (↑l + 1) * (2 * (S0 p) (rs F) - (S0 p) p) ≤ (EE F) F}
    rintro _ ⟨q,rfl⟩
    --> q : MvPolynomial (Fin 3) ℝ
    --> ⊢ (MvPolynomial.aeval X).toRingHom q ∈ {p | ↑l * (↑l + 1) * (2 * (S0 p) (rs F) - (S0 p) p) ≤ (EE F) F}
    obtain ⟨k,p,a,e⟩ := P q
    --> k : ℕ;  p : ↥C1;  a : p ∈ Submodule.span ℝ (ms (l + k));  e : (MvPolynomial.aeval X) q = rs p
    change MvPolynomial.aeval X q∈_
    --> ⊢ (MvPolynomial.aeval X) q ∈ {p | ↑l * (↑l + 1) * (2 * (S0 p) (rs F) - (S0 p) p) ≤ (EE F) F}
    rw [e]; exact L k p a) cl (ContinuousMap.continuousMap_mem_subalgebra_closure_of_separatesPoints A sep (rs F))
  linarith
end
section
def Ric (e μ lam : ℝ) (U : ℝ → ℝ) (Z : ℝ → Prop) := ∀ N M P : ℝ → ℝ, Continuous P → (∀ r, HasDerivAt N (2*M r) r) → (∀ r s y, 0 ≤ s^2*P r+2*s*y*M r+y^2*N r) → (∀ r, Z r → N r=0) → ∀ᶠ R in Filter.atTop, 0 ≤ ∫ r in (0:ℝ)..R, (e/2*(r^2*P r+lam*N r)+r^2*(e*μ-U r)*N r)
lemma ricc {e μ lam : ℝ} {U : ℝ → ℝ} {Z : ℝ → Prop} (he : 0< e) (hμ : 0 ≤ μ) (hl : 0 ≤ lam) (cU : Continuous U) (U0 : ∀ r, 0 ≤ U r) (aU : ∀ r s, 0 ≤ r → r ≤ s → U s ≤ U r) (n : ℕ) (R y z : ℕ → ℝ) (R0 : R 0=0) (yn : y n ≤ 0) (Un : U (R n) ≤ e*μ)
    (h : ∀ k< n, 0 ≤ R k ∧ R k<R (k+1) ∧ (z k ≤ y (k+1) ∨ Z (R (k+1))) ∧ 2*R (k+1)^2*U (R k)/e ≤ lam+2*μ*R k^2+min (y k-y k^2+R k*((z k-y k)/(R (k+1)-R k))) (z k-z k^2+R (k+1)*((z k-y k)/(R (k+1)-R k)))) : Ric e μ lam U Z := by
  intro N M P cP d q hz
  --> N M P : ℝ → ℝ;  cP : Continuous P;  d : ∀ (r : ℝ), HasDerivAt N (2 * M r) r
  --> q : ∀ (r s y : ℝ), 0 ≤ s ^ 2 * P r + 2 * s * y * M r + y ^ 2 * N r;  hz : ∀ (r : ℝ), Z r → N r = 0
  --> ⊢ ∀ᶠ (R : ℝ) in Filter.atTop, 0 ≤ ∫ (r : ℝ) in 0..R, e / 2 * (r ^ 2 * P r + lam * N r) + r ^ 2 * (e * μ - U r) * N r
  have cN : Continuous N := continuous_iff_continuousAt.2 fun r => (d r).continuousAt
  have N0 (r) : 0 ≤ N r := by simpa using q r 0 1
  have P0 (r) : 0 ≤ P r := by simpa using q r 1 0
  set F := fun r => e/2*(r^2*P r+lam*N r)+r^2*(e*μ-U r)*N r
  --> ⊢ ∀ᶠ (R : ℝ) in Filter.atTop, 0 ≤ intervalIntegral F 0 R volume
  have cF : Continuous F := by fun_prop
  have sp (a b) := intervalIntegral.integral_add_adjacent_intervals (μ:=volume) (cF.intervalIntegrable 0 a) (cF.intervalIntegrable a b)
  --> sp : ∀ (a b : ℝ), (∫ (x : ℝ) in 0..a, F x) + ∫ (x : ℝ) in a..b, F x = ∫ (x : ℝ) in 0..b, F x
  have I : ∀ k ≤ n, 0 ≤ R k ∧ 0 ≤ (∫ r in 0..R k, F r)+e/2*(R k*y k*N (R k)) := by
    intro k; induction k with
    --> ⊢ 0 ≤ n → 0 ≤ R 0 ∧ 0 ≤ (∫ (r : ℝ) in 0..R 0, F r) + e / 2 * (R 0 * y 0 * N (R 0))
    | zero => simp [R0]
    | succ k ih =>
      --> k : ℕ;  ih : k ≤ n → 0 ≤ R k ∧ 0 ≤ (∫ (r : ℝ) in 0..R k, F r) + e / 2 * (R k * y k * N (R k))
      --> ⊢ k + 1 ≤ n → 0 ≤ R (k + 1) ∧ 0 ≤ (∫ (r : ℝ) in 0..R (k + 1), F r) + e / 2 * (R (k + 1) * y (k + 1) * N (R (k + 1)))
      intro hk
      --> hk : k + 1 ≤ n
      obtain ⟨a,b,c,m⟩ := h k hk
      --> a : 0 ≤ R k;  b : R k < R (k + 1);  c : z k ≤ y (k + 1) ∨ Z (R (k + 1))
      --> m : 2 * R (k + 1) ^ 2 * U (R k) / e ≤ lam + 2 * μ * R k ^ 2 + min (y k - y k ^ 2 + R k * ((z k - y k) / (R (k + 1) - R k))) (z k - z k ^ 2 + R (k + 1) * ((z k - y k) / (R (k + 1) - R k)))
      have a' := a.trans b.le
      --> a' : 0 ≤ R (k + 1)
      refine ⟨a',?_⟩
      --> ⊢ 0 ≤ (∫ (r : ℝ) in 0..R (k + 1), F r) + e / 2 * (R (k + 1) * y (k + 1) * N (R (k + 1)))
      have zs : z k=y k+(z k-y k)/(R (k+1)-R k)*(R (k+1)-R k) := by rw [div_mul_cancel₀ _ (sub_pos.2 b).ne']; /-> ⊢ z k = y k + (z k - y k) -/ ring
      generalize (z k-y k)/(R (k+1)-R k)=s at *
      --> s : ℝ
      --> m : 2 * R (k + 1) ^ 2 * U (R k) / e ≤ lam + 2 * μ * R k ^ 2 + min (y k - y k ^ 2 + R k * s) (z k - z k ^ 2 + R (k + 1) * s)
      --> zs : z k = y k + s * (R (k + 1) - R k)
      have D (r) := (((hasDerivAt_id' r).fun_mul ((((hasDerivAt_id' r).sub_const (R k)).const_mul s).const_add (y k))).fun_mul (d r)).const_mul (-e/2)
      --> D : ∀ (r : ℝ), HasDerivAt (fun y_1 => -e / 2 * (y_1 * (y k + s * (y_1 - R k)) * N y_1)) (-e / 2 * ((1 * (y k + s * (r - R k)) + r * (s * 1)) * N r + r * (y k + s * (r - R k)) * (2 * M r))) r
      have := intervalIntegral.sub_le_integral_of_hasDeriv_right_of_le (φ:=F) b.le (by fun_prop) (fun r _ => (D r).hasDerivWithinAt) cF.integrableOn_Icc (by
        --> ⊢ ∀ x ∈ Set.Ioo (R k) (R (k + 1)), -e / 2 * ((1 * (y k + s * (x - R k)) + x * (s * 1)) * N x + x * (y k + s * (x - R k)) * (2 * M x)) ≤ F x
        rintro r ⟨u,v⟩
        --> r : ℝ;  u : R k < r;  v : r < R (k + 1)
        --> ⊢ -e / 2 * ((1 * (y k + s * (r - R k)) + r * (s * 1)) * N r + r * (y k + s * (r - R k)) * (2 * M r)) ≤ F r
        have r0 := a.trans u.le
        --> r0 : 0 ≤ r
        have m1 : min (y k-y k^2+R k*s) (z k-z k^2+R (k+1)*s) ≤ (y k+s*(r-R k))-(y k+s*(r-R k))^2+r*s := by
          by_contra! w
          --> w : y k + s * (r - R k) - (y k + s * (r - R k)) ^ 2 + r * s < min (y k - y k ^ 2 + R k * s) (z k - z k ^ 2 + R (k + 1) * s)
          --> ⊢ False
          rw [lt_min_iff,zs] at w
          --> w : … < y k - y k ^ 2 + R k * s ∧ y k + s * (r - R k) - (y k + s * (r - R k)) ^ 2 + r * s < y k + s * (R (k + 1) - R k) - (y k + s * (R (k + 1) - R k)) ^ 2 + R (k + 1) * s
          have u := sub_pos.2 u; have v := sub_pos.2 v
          --> u : 0 < r - R k;  v : 0 < R (k + 1) - r
          linarith [mul_lt_mul_of_pos_left w.1 v,mul_lt_mul_of_pos_left w.2 u,mul_nonneg (mul_pos (mul_pos u v) (add_pos u v)).le (sq_nonneg s)]
        have m2 : 2*r^2*U r/e ≤ 2*R (k+1)^2*U (R k)/e := by gcongr; exact U0 r; /-> ⊢ U r ≤ U (R k) -/ exact aU _ _ a u.le
        have m3 : lam+2*μ*R k^2 ≤ lam+2*μ*r^2 := by gcongr
        have := mul_le_mul_of_nonneg_right ((div_le_iff₀ he).1 (m2.trans (m.trans (add_le_add m3 m1)))) (N0 r)
        --> this : 2 * r ^ 2 * U r * N r ≤ (lam + 2 * μ * r ^ 2 + (y k + s * (r - R k) - (y k + s * (r - R k)) ^ 2 + r * s)) * e * N r
        simp only [F]; /-> ⊢ … ≤ e / 2 * (r ^ 2 * P r + lam * N r) + r ^ 2 * (e * μ - U r) * N r -/ linarith [mul_nonneg he.le (q r r (y k+s*(r-R k)))])
      --> this : -e / 2 * (R (k + 1) * (y k + s * (R (k + 1) - R k)) * N (R (k + 1))) - -e / 2 * (R k * (y k + s * (R k - R k)) * N (R k)) ≤ ∫ (y : ℝ) in R k..R (k + 1), F y
      rw [← zs] at this
      --> this : -e / 2 * (R (k + 1) * z k * N (R (k + 1))) - … ≤ ∫ (y : ℝ) in R k..R (k + 1), F y
      have j : e/2*(R (k+1)*z k*N (R (k+1))) ≤ e/2*(R (k+1)*y (k+1)*N (R (k+1))) := by
        rcases c with c|c
        --> c : z k ≤ y (k + 1)
        · gcongr; /-> ⊢ 0 ≤ N (R (k + 1)) -/ exact N0 _
        --> c : Z (R (k + 1))
        · simp [hz _ c]
      linarith [sp (R k) (R (k+1)),(ih (by omega)).2]
  obtain ⟨a,b⟩ := I n le_rfl
  --> a : 0 ≤ R n;  b : 0 ≤ (∫ (r : ℝ) in 0..R n, F r) + e / 2 * (R n * y n * N (R n))
  filter_upwards [Filter.eventually_ge_atTop (R n)] with r hr
  --> r : ℝ;  hr : R n ≤ r  ⊢ 0 ≤ intervalIntegral F 0 r volume
  have : 0 ≤ ∫ r in R n..r, F r := intervalIntegral.integral_nonneg hr fun u hu => by
    --> u : ℝ;  hu : u ∈ Set.Icc (R n) r  ⊢ 0 ≤ F u
    have := sub_nonneg.2 ((aU _ _ a hu.1).trans Un); have := N0 u; have := P0 u
    --> this✝¹ : 0 ≤ e * μ - U u;  this✝ : 0 ≤ N u;  this : 0 ≤ P u
    simp only [F]; /-> ⊢ 0 ≤ e / 2 * (u ^ 2 * P u + lam * N u) + u ^ 2 * (e * μ - U u) * N u -/ positivity
  linarith [sp (R n) r,mul_nonneg (mul_nonneg (mul_nonneg he.le a) (N0 (R n))) (neg_nonneg.2 yn)]
def H1 : Submodule ℝ (Space → ℝ) where
  carrier := {f | ContDiff ℝ 1 f ∧ MemLp f 2 volume ∧ ∀ k, MemLp (Dk k f) 2 volume}
  add_mem' a b := ⟨a.1.add b.1,a.2.1.add b.2.1,fun k => by rw [funext (Dka a.1 b.1 k)]; /-> ⊢ MemLp (fun x => Dk k a✝ x + Dk k b✝ x) 2 volume -/ exact (a.2.2 k).add (b.2.2 k)⟩
  zero_mem' := ⟨contDiff_const (c:=(0:ℝ)),by simp,fun k => by unfold Dk; /-> ⊢ MemLp (fun x => (fderiv ℝ 0 x) (ek k)) 2 volume -/ simp⟩
  smul_mem' c _ h := ⟨h.1.const_smul c,h.2.1.const_smul c,fun k => by rw [funext (Dkl h.1 c k)]; /-> ⊢ MemLp (fun x => c * Dk k x✝ x) 2 volume -/ exact (h.2.2 k).const_mul c⟩
lemma Hl (f : H1) : L2 f.1 := ⟨f.2.1.continuous,f.2.2.1⟩
lemma Hd (f : H1) (k) : L2 (Dk k f.1) := ⟨Dkc f.2.1 k,f.2.2.2 k⟩
def gf (k) := mkF volume (fun _ => 1) (fun f : H1 => Dk k f.1) (fun f g => Dka f.2.1 g.2.1 k) (fun c f => Dkl f.2.1 c k) fun f g => by simpa using (Hd f k).i (Hd g k)
structure Wt where
  f : Space → ℝ
  c : Continuous f
  p : ∀ x, 0 ≤ f x
  b : ∃ C, ∀ x, f x ≤ C
lemma Wt.l (W : Wt) {f} (h : L2 f) : L2 fun x => W.f x*f x := let ⟨_,b⟩ := W.b; h.b W.c fun x => (abs_of_nonneg (W.p x)).trans_le (b x)
def UF (W : Wt) := mkF volume W.f (fun f : H1 => f.1) (by simp) (by simp) fun f g => (W.l (Hl f)).i (Hl g)
lemma UFe (W f g) : UF W f g=∫ x, W.f x*f.1 x*g.1 x := rfl
lemma UFp (W) : PF (UF W) := mkP W.p
def KF (μ : ℝ) := (1/2:ℝ)•(gf 0+gf 1+gf 2)+μ•UF ⟨fun _ => 1,continuous_const,by simp,1,by simp⟩
lemma KFe (μ f g) : KF μ f g=1/2*∑ k, (∫ x, Dk k f.1 x*Dk k g.1 x)+μ*∫ x, f.1 x*g.1 x := by
  unfold KF; bl; /-> ⊢ 1 / 2 * (((gf 0) f) g + ((gf 1) f) g + ((gf 2) f) g) + μ * ((UF { f := fun x => 1, c := KF._proof_3, p := KF._proof_4, b := KF._proof_5 }) f) g = … -/ simp [gf,mkF,UFe,Fin.sum_univ_three]
lemma KFl (μ f) : μ*∫ x, f.1 x*f.1 x ≤ KF μ f f := by rw [KFe]; simp only [← sq]; /-> ⊢ μ * ∫ (x : Space), ↑f x ^ 2 ≤ (1 / 2 * ∑ x, ∫ (x_1 : Space), Dk x (↑f) x_1 ^ 2) + μ * ∫ (x : Space), ↑f x ^ 2 -/ exact le_add_of_nonneg_left (by positivity)
lemma KFp {μ} (h : 0<μ) : PF (KF μ) := ⟨fun f g => by simp only [KFe,mul_comm],fun f => le_trans (by simp only [← sq]; positivity) (KFl μ f)⟩
def HI {α} [MeasureSpace α] (f : α → ℝ) (v : ℝ) := Integrable f ∧ ∫ x, f x=v
section
variable {α : Type} [MeasureSpace α] {f g : α → ℝ} {u v : ℝ}
lemma HI.o (h : Integrable f) : HI f (∫ x, f x) := ⟨h,rfl⟩
lemma HI.a (a : HI f u) (b : HI g v) : HI (fun x => f x+g x) (u+v) := ⟨a.1.add b.1,by rw [integral_add a.1 b.1,a.2,b.2]⟩
lemma HI.b (a : HI f u) (b : HI g v) : HI (fun x => f x-g x) (u-v) := ⟨a.1.sub b.1,by rw [integral_sub a.1 b.1,a.2,b.2]⟩
lemma HI.m (a : HI f u) (c : ℝ) : HI (fun x => c*f x) (c*u) := ⟨a.1.const_mul c,by rw [integral_const_mul,a.2]⟩
lemma HI.s {ι} (s : Finset ι) {f : ι → α → ℝ} {v : ι → ℝ} (h : ∀ i, HI (f i) (v i)) : HI (fun x => ∑ i∈s, f i x) (∑ i∈s, v i) := …  -- left out, as it's much like another proof
lemma HI.c (a : HI f u) (e : ∀ x, g x=f x) (k : v=u) : HI g v := by rwa [funext e,k]
lemma HI.cf (a : HI f u) (e : ∀ x, g x=f x) : HI g u := a.c e rfl
lemma HI.le (a : HI f u) (b : HI g v) (h : ∀ x, f x ≤ g x) : u ≤ v := a.2 ▸ b.2 ▸ integral_mono a.1 b.1 h
lemma HI.p (a : HI f u) (h : ∀ x, 0 ≤ f x) : 0 ≤ u := a.2 ▸ integral_nonneg h
end
lemma KFq (μ) (f : H1) : HI (fun x => gs f.1 x/2+μ*f.1 x^2) (KF μ f f) :=
  (((HI.s univ fun k => .o ((Hd f k).i (Hd f k))).m (1/2)).a ((HI.o ((Hl f).i (Hl f))).m μ)).c (fun x => by simp only [gs,sq]; ring) (KFe _ _ _)
lemma UFq (W f) : HI (fun x => W.f x*f.1 x^2) (UF W f f) := (HI.o ((W.l (Hl f)).i (Hl f))).cf fun x => by ring
def sc (A : Space) (r : ℝ) : H1 →ₗ[ℝ] C1 := ⟨⟨fun f => ⟨fun x => f.1 (A+r•x),f.2.1.comp (show ContDiff ℝ 1 fun x : Space => A+r•x by fun_prop)⟩,fun _ _ => rfl⟩,fun _ _ => rfl⟩
lemma sce (A r f x) : (sc A r f).1 x=f.1 (A+r•x) := rfl
lemma count (n : ℕ) (Y : ℕ → C1) (lam : ℕ → ℝ) (on : ∀ a< n, ∀ b< n, SS (Y a) (Y b)=if a=b then 1 else 0) (ev : ∀ a< n, ∀ G, EE (Y a) G=lam a*SS (Y a) G)
    (co : ∀ F, (∀ a< n, SS (Y a) F=0) → lam n*SS F F ≤ EE F F) (e μ : ℝ) (he : 0< e) (U : ℝ → ℝ) (cU : Continuous U) (W : Wt) (A : Space) (hW : ∀ x, W.f (A+x)=U ‖x‖) (f : H1)
    (h : ∀ a ≤ n, Ric e μ (lam a) U fun r => a< n ∧ SS (Y a) (sc A r f)=0) : UF W f f ≤ e*KF μ f f := by
  have cf := (Hl f).1; have cd := f.2.1.continuous_fderiv one_ne_zero; have cg := gsc f.2.1
  --> cf : Continuous ↑f;  cd : Continuous (fderiv ℝ ↑f);  cg : Continuous (gs ↑f)
  let F (r) := rs (sc A r f)
  let G (r : ℝ) : C(Sp,ℝ) := ⟨fun w => fderiv ℝ f.1 (A+r•w.1) w.1,by fun_prop⟩
  have cF : Continuous fun z : ℝ×Sp => F z.1 z.2 := by simp only [F,rse,sce]; /-> ⊢ Continuous fun z => ↑f (A + z.1 • ↑z.2) -/ fun_prop
  have cG : Continuous fun z : ℝ×Sp => G z.1 z.2 := by simp only [G,ContinuousMap.coe_mk]; /-> ⊢ Continuous fun z => (fderiv ℝ (↑f) (A + z.1 • ↑z.2)) ↑z.2 -/ fun_prop
  have d (r w) : HasDerivAt (F · w) (G r w) r := ((dif f.2.1 _).hasFDerivAt.comp_hasDerivAt r (((hasDerivAt_id' r).smul_const w.1).const_add A)).congr_deriv (by simp [G])
  let u (a r) := S0 (rs (Y a)) (F r)
  let v (a r) := S0 (rs (Y a)) (G r)
  have cY (a) : Continuous fun z : ℝ×Sp => rs (Y a) z.2 := by fun_prop
  have du (a r) : HasDerivAt (u a) (v a r) r := by simp only [u,v,S0e]; /-> ⊢ HasDerivAt (fun r => ∫ (w : ↑Sp), (rs (Y a)) w * (F r) w ∂sg) (∫ (w : ↑Sp), (rs (Y a)) w * (G r) w ∂sg) r -/ exact spd ((cY a).mul cF) ((cY a).mul cG) (fun r w => (d r w).const_mul _) r
  have cv (a) : Continuous (v a) := by simp only [v,S0e]; /-> ⊢ Continuous fun r => ∫ (w : ↑Sp), (rs (Y a)) w * (G r) w ∂sg -/ exact spc ((cY a).mul cG)
  have cu (a) : Continuous (u a) := by simp only [u,S0e]; /-> ⊢ Continuous fun r => ∫ (w : ↑Sp), (rs (Y a)) w * (F r) w ∂sg -/ exact spc ((cY a).mul cF)
  have dN (r) : HasDerivAt (fun r => S0 (F r) (F r)) (2*S0 (F r) (G r)) r := by
    simp only [S0e,← integral_const_mul]
    --> ⊢ HasDerivAt (fun r => ∫ (w : ↑Sp), (F r) w * (F r) w ∂sg) (∫ (a : ↑Sp), 2 * ((F r) a * (G r) a) ∂sg) r
    exact spd (G:=fun r w => 2*(F r w*G r w)) (cF.mul cF) (continuous_const.mul (cF.mul cG)) (fun r w => ((d r w).fun_mul (d r w)).congr_deriv (by ring)) r
  have oc (c) (a) (ha : a∈range n) : SS (Y a) (lc n c Y)=c a := by
    rw [lcr,sum_congr rfl fun b hb => by rw [on a (mem_range.1 ha) b (mem_range.1 hb)]]; /-> ⊢ (∑ b ∈ range n, c b * if a = b then 1 else 0) = c a -/ simp [mem_range.1 ha]
  have py (X) : S0 (X-rs (lc n (fun a => S0 (rs (Y a)) X) Y)) (X-rs (lc n (fun a => S0 (rs (Y a)) X) Y))=S0 X X-∑ a∈range n, S0 (rs (Y a)) X^2 := by
    have a (c) : S0 (rs (lc n c Y)) (rs (lc n c Y))=∑ a∈range n, c a*c a := (lcl SS _ _ _ _).trans (sum_congr rfl fun a ha => by rw [oc c a ha])
    bl; rw [a,S0p.s X (rs _)]; /-> ⊢ (S0 X) X - (S0 (rs …)) X - ((S0 (rs …)) X - ∑ a ∈ range n, (S0 (rs (Y a))) X * (S0 (rs (Y a))) X) = … -/ simp [lc,sq]
  let N (r) := S0 (F r) (F r)-∑ a∈range n, u a r^2
  let P (r) := S0 (G r) (G r)-∑ a∈range n, v a r^2
  have cN : Continuous N := .sub (by simp only [S0e]; exact spc (cF.mul cF)) (by fun_prop)
  have cP : Continuous P := .sub (by simp only [S0e]; exact spc (cG.mul cG)) (by fun_prop)
  have r1 := (range n).eventually_all.2 fun a ha => h a (mem_range.1 ha).le (fun r => u a r^2) (fun r => u a r*v a r) (fun r => v a r^2) (by fun_prop) (fun r => ((du a r).fun_pow 2).congr_deriv (by simp; ring)) (fun r s y => by linarith [sq_nonneg (s*v a r+y*u a r)]) fun r z => sq_eq_zero_iff.2 z.2
  --> r1 : ∀ᶠ (x : ℝ) in Filter.atTop, ∀ i ∈ range n, 0 ≤ ∫ (r : ℝ) in 0..x, e / 2 * (r ^ 2 * v i r ^ 2 + lam i * u i r ^ 2) + r ^ 2 * (e * μ - U r) * u i r ^ 2
  have r2 := h n le_rfl N (fun r => S0 (F r) (G r)-∑ a∈range n, u a r*v a r) P cP (fun r => ((dN r).fun_sub (HasDerivAt.fun_sum fun a _ => (du a r).fun_pow 2)).congr_deriv (by simp [mul_sub,mul_sum,mul_assoc])) (fun r s y => by
    --> r s y : ℝ
    --> ⊢ 0 ≤ s ^ 2 * P r + 2 * s * y * ((S0 (F r)) (G r) - ∑ a ∈ range n, u a r * v a r) + y ^ 2 * N r
    have := (S0p.p _).trans_eq (py (s•G r+y•F r))
    --> this : 0 ≤ (S0 (s • G r + y • F r)) (s • G r + y • F r) - ∑ a ∈ range n, (S0 (rs (Y a))) (s • G r + y • F r) ^ 2
    bl at this
    --> this : 0 ≤ s * (s * (S0 (G r)) (G r) + y * (S0 (F r)) (G r)) + y * (s * (S0 (G r)) (F r) + y * (S0 (F r)) (F r)) - ∑ x ∈ range n, (s * (S0 (rs (Y x))) (G r) + y * (S0 (rs (Y x))) (F r)) ^ 2
    rw [sum_congr rfl (g:=fun a => s^2*v a r^2+2*s*y*(u a r*v a r)+y^2*u a r^2) (fun _ _ => by simp only [u,v]; ring),S0p.s (G r) (F r)] at this
    --> this : 0 ≤ … + y * (s * (S0 (F r)) (G r) + y * (S0 (F r)) (F r)) - ∑ a ∈ range n, (s ^ 2 * v a r ^ 2 + 2 * s * y * (u a r * v a r) + y ^ 2 * u a r ^ 2)
    simp only [sum_add_distrib,← mul_sum] at this
    --> this : 0 ≤ … - (s ^ 2 * ∑ i ∈ range n, v i r ^ 2 + 2 * s * y * ∑ i ∈ range n, u i r * v i r + y ^ 2 * ∑ i ∈ range n, u i r ^ 2)
    simp only [N,P]; linarith) (by simp)
  --> r2 : ∀ᶠ (R : ℝ) in Filter.atTop, 0 ≤ ∫ (r : ℝ) in 0..R, e / 2 * (r ^ 2 * P r + lam n * N r) + r ^ 2 * (e * μ - U r) * N r
  have an (r) : ∑ a∈range n, lam a*u a r^2+lam n*N r ≤ EE (sc A r f) (sc A r f) := by
    have a := co (sc A r f-lc n (u · r) Y) fun a ha => by rw [map_sub,oc _ a (mem_range.2 ha)]; /-> a : ℕ;  ha : a < n  ⊢ (SS (Y a)) ((sc A r) f) - u a r = 0 -/ exact sub_self _
    --> a : lam n * (SS ((sc A r) f - lc n (fun x => u x r) Y)) ((sc A r) f - lc n (fun x => u x r) Y) ≤ (EE ((sc A r) f - lc n (fun x => u x r) Y)) ((sc A r) f - lc n (fun x => u x r) Y)
    rw [show SS (sc A r f-lc n (u · r) Y) (sc A r f-lc n (u · r) Y)=N r from py (F r)] at a
    --> a : lam n * N r ≤ (EE ((sc A r) f - lc n (fun x => u x r) Y)) ((sc A r) f - lc n (fun x => u x r) Y)
    have b (X) (hX : ∀ a∈range n, SS (Y a) X=u a r) : EE (lc n (u · r) Y) X=∑ a∈range n, lam a*u a r^2 := by
      rw [lcl]; /-> ⊢ ∑ i ∈ range n, u i r * (EE (Y i)) X = ∑ a ∈ range n, lam a * u a r ^ 2 -/ exact sum_congr rfl fun a ha => by rw [ev a (mem_range.1 ha),hX a ha]; /-> a : ℕ;  ha : a ∈ range n  ⊢ u a r * (lam a * u a r) = lam a * u a r ^ 2 -/ ring
    bl at a; rw [EEp.s _ (lc _ _ _),b _ (oc _),b (sc A r f) fun _ _ => rfl] at a; /-> a : lam n * N r ≤ (EE ((sc A r) f)) ((sc A r) f) - ∑ a ∈ range n, lam a * u a r ^ 2 - (∑ a ∈ range n, lam a * u a r ^ 2 - ∑ a ∈ range n, lam a * u a r ^ 2) -/ linarith
  have H := ((KFq μ f).m e).b (UFq W f)
  --> H : HI (fun x => e * (gs (↑f) x / 2 + μ * ↑f x ^ 2) - W.f x * ↑f x ^ 2) (e * ((KF μ) f) f - ((UF W) f) f)
  obtain ⟨i,j⟩ := polar (H.1.comp_add_left A)
  --> i : IntegrableOn (fun r => r ^ 2 * ∫ (w : ↑Sp), e * (gs (↑f) (A + r • ↑w) / 2 + μ * ↑f (A + r • ↑w) ^ 2) - W.f (A + r • ↑w) * ↑f (A + r • ↑w) ^ 2 ∂sg) (Set.Ioi 0) volume
  --> j : ∫ (x : Space), e * (gs (↑f) (A + x) / 2 + μ * ↑f (A + x) ^ 2) - W.f (A + x) * ↑f (A + x) ^ 2 = ∫ (r : ℝ) in Set.Ioi 0, r ^ 2 * ∫ (w : ↑Sp), e * (gs (↑f) (A + r • ↑w) / 2 + μ * ↑f (A + r • ↑w) ^ 2) - W.f (A + r • ↑w) * ↑f (A + r • ↑w) ^ 2 ∂sg
  rw [← sub_nonneg,← H.2,← integral_add_left_eq_self _ A,j]
  --> ⊢ 0 ≤ ∫ (r : ℝ) in Set.Ioi 0, r ^ 2 * ∫ (w : ↑Sp), e * (gs (↑f) (A + r • ↑w) / 2 + μ * ↑f (A + r • ↑w) ^ 2) - W.f (A + r • ↑w) * ↑f (A + r • ↑w) ^ 2 ∂sg
  refine ge_of_tendsto (intervalIntegral_tendsto_integral_Ioi 0 i Filter.tendsto_id) ?_
  --> ⊢ ∀ᶠ (c : ℝ) in Filter.atTop, 0 ≤ ∫ (x : ℝ) in 0..id c, x ^ 2 * ∫ (w : ↑Sp), e * (gs (↑f) (A + x • ↑w) / 2 + μ * ↑f (A + x • ↑w) ^ 2) - W.f (A + x • ↑w) * ↑f (A + x • ↑w) ^ 2 ∂sg
  filter_upwards [r1,r2,Filter.eventually_ge_atTop 0] with R a b R0
  --> R : ℝ
  --> a : ∀ i ∈ range n, 0 ≤ ∫ (r : ℝ) in 0..R, e / 2 * (r ^ 2 * v i r ^ 2 + lam i * u i r ^ 2) + r ^ 2 * (e * μ - U r) * u i r ^ 2
  --> b : 0 ≤ ∫ (r : ℝ) in 0..R, e / 2 * (r ^ 2 * P r + lam n * N r) + r ^ 2 * (e * μ - U r) * N r
  --> R0 : 0 ≤ R  ⊢ 0 ≤ ∫ (x : ℝ) in 0..id R, …
  refine (add_nonneg (sum_nonneg a) b).trans ?_
  --> ⊢ (∑ i ∈ range n, ∫ (r : ℝ) in 0..R, e / 2 * (r ^ 2 * v i r ^ 2 + lam i * u i r ^ 2) + r ^ 2 * (e * μ - U r) * u i r ^ 2) + ∫ (r : ℝ) in 0..R, e / 2 * (r ^ 2 * P r + lam n * N r) + r ^ 2 * (e * μ - U r) * N r ≤ …
  rw [← intervalIntegral.integral_finsetSum (fun _ _ => Continuous.intervalIntegrable (by fun_prop) _ _),← intervalIntegral.integral_add (Continuous.intervalIntegrable (by fun_prop) _ _) (Continuous.intervalIntegrable (by fun_prop) _ _)]
  --> ⊢ ∫ (x : ℝ) in 0..R, ∑ i ∈ range n, (e / 2 * (x ^ 2 * v i x ^ 2 + lam i * u i x ^ 2) + x ^ 2 * (e * μ - U x) * u i x ^ 2) + (e / 2 * (x ^ 2 * P x + lam n * N x) + x ^ 2 * (e * μ - U x) * N x) ≤ …
  refine intervalIntegral.integral_mono_on R0 (Continuous.intervalIntegrable (by fun_prop) _ _) ((intervalIntegrable_iff_integrableOn_Ioc_of_le R0).2 (i.mono_set Set.Ioc_subset_Ioi_self)) fun r hr => ?_
  --> r : ℝ;  hr : r ∈ Set.Icc 0 R
  --> ⊢ ∑ i ∈ range n, (e / 2 * (r ^ 2 * v i r ^ 2 + lam i * u i r ^ 2) + r ^ 2 * (e * μ - U r) * u i r ^ 2) + (e / 2 * (r ^ 2 * P r + lam n * N r) + r ^ 2 * (e * μ - U r) * N r) ≤ r ^ 2 * ∫ (w : ↑Sp), e * (gs (↑f) (A + r • ↑w) / 2 + μ * ↑f (A + r • ↑w) ^ 2) - W.f (A + r • ↑w) * ↑f (A + r • ↑w) ^ 2 ∂sg
  refine le_trans (b:=e/2*(r^2*S0 (G r) (G r)+EE (sc A r f) (sc A r f))+r^2*(e*μ-U r)*S0 (F r) (F r)) ?_ (le_of_eq ?_)
  --> ⊢ … ≤ e / 2 * (r ^ 2 * (S0 (G r)) (G r) + (EE ((sc A r) f)) ((sc A r) f)) + r ^ 2 * (e * μ - U r) * (S0 (F r)) (F r)
  · have := mul_le_mul_of_nonneg_left (an r) he.le
    --> this : e * (∑ a ∈ range n, lam a * u a r ^ 2 + lam n * N r) ≤ e * (EE ((sc A r) f)) ((sc A r) f)
    simp only [sum_add_distrib,← mul_sum,N,P] at this ⊢; linarith
  --> ⊢ e / 2 * (r ^ 2 * (S0 (G r)) (G r) + (EE ((sc A r) f)) ((sc A r) f)) + r ^ 2 * (e * μ - U r) * (S0 (F r)) (F r) = …
  have dk (k x) : Dk k (sc A r f).1 x=r*Dk k f.1 (A+r•x) := by
    have := (dif f.2.1 (A+r•x)).hasFDerivAt.comp x (((hasFDerivAt_id (𝕜:=ℝ) x).const_smul r).const_add A)
    --> this : HasFDerivAt (↑f ∘ fun x => A + (r • id) x) (fderiv ℝ (↑f) (A + r • x) ∘SL (r • ContinuousLinearMap.id ℝ Space)) x
    replace this : HasFDerivAt (sc A r f).1 _ x := this
    --> this : HasFDerivAt (↑((sc A r) f)) (fderiv ℝ (↑f) (A + r • x) ∘SL (r • ContinuousLinearMap.id ℝ Space)) x
    rw [Dk,this.fderiv]; /-> ⊢ (fderiv ℝ (↑f) (A + r • x) ∘SL (r • ContinuousLinearMap.id ℝ Space)) (ek k) = r * Dk k (↑f) (A + r • x) -/ simp [Dk]
  simp only [S0e,EE,E0,mkF,LinearMap.add_apply,LinearMap.mk₂_apply,← integral_const_mul]
  rw [← integral_add,← integral_add,← integral_add,← integral_const_mul,← integral_add]
  --> ⊢ ∫ (a : ↑Sp), e / 2 * (r ^ 2 * ((G r) a * (G r) a) + (1 * Lr 0 1 ↑((sc A r) f) ↑a * Lr 0 1 ↑((sc A r) f) ↑a + 1 * Lr 1 2 ↑((sc A r) f) ↑a * Lr 1 2 ↑((sc A r) f) ↑a + 1 * Lr 2 0 ↑((sc A r) f) ↑a * Lr 2 0 ↑((sc A r) f) ↑a)) + r ^ 2 * (e * μ - U r) * ((F r) a * (F r) a) ∂sg = ∫ (a : ↑Sp), r ^ 2 * (e * (gs (↑f) (A + r • ↑a) / 2 + μ * ↑f (A + r • ↑a) ^ 2) - W.f (A + r • ↑a) * ↑f (A + r • ↑a) ^ 2) ∂sg
  · refine congrArg _ (funext fun w => ?_)
    --> w : ↑Sp
    --> ⊢ e / 2 * (r ^ 2 * ((G r) w * (G r) w) + (1 * Lr 0 1 ↑((sc A r) f) ↑w * Lr 0 1 ↑((sc A r) f) ↑w + 1 * Lr 1 2 ↑((sc A r) f) ↑w * Lr 1 2 ↑((sc A r) f) ↑w + 1 * Lr 2 0 ↑((sc A r) f) ↑w * Lr 2 0 ↑((sc A r) f) ↑w)) + r ^ 2 * (e * μ - U r) * ((F r) w * (F r) w) = r ^ 2 * (e * (gs (↑f) (A + r • ↑w) / 2 + μ * ↑f (A + r • ↑w) ^ 2) - W.f (A + r • ↑w) * ↑f (A + r • ↑w) ^ 2)
    simp only [hW,spr w hr.1,F,G,ContinuousMap.coe_mk,rse,sce,Lr,dk,fdv,gs,Fin.sum_univ_three]
    linear_combination e/2*r^2*(Dk 0 f.1 (A+r•w.1)^2+Dk 1 f.1 (A+r•w.1)^2+Dk 2 f.1 (A+r•w.1)^2)*spn w
  --> ⊢ Integrable (fun a => e / 2 * (r ^ 2 * ((G r) a * (G r) a) + (1 * Lr 0 1 ↑((sc A r) f) ↑a * Lr 0 1 ↑((sc A r) f) ↑a + 1 * Lr 1 2 ↑((sc A r) f) ↑a * Lr 1 2 ↑((sc A r) f) ↑a + 1 * Lr 2 0 ↑((sc A r) f) ↑a * Lr 2 0 ↑((sc A r) f) ↑a))) sg
  all_goals exact spi (by fun_prop)
end
section
lemma Tr.mono {Q P t s} (h : Tr Q t) (a : ∀ f, Tf f → P f ≤ Q f) (b : t ≤ s) : Tr P s := by
  obtain ⟨ι,i,c,x,y,z⟩ := h; /-> ι : Type;  i : Fintype ι;  c : ι → Space → ℝ;  x : ∀ (i : ι), L2 (c i);  y : ∑ i, ∫ (x : Space), c i x ^ 2 ≤ t;  z : ∀ (f : Space → ℝ), Tf f → Q f ≤ ∑ i, (∫ (x : Space), c i x * f x) ^ 2 -/ exact ⟨ι,i,c,x,y.trans b,fun f hf => (a f hf).trans (z f hf)⟩
lemma Tr.sum {κ : Type} [Fintype κ] {Q : κ → _} {t : κ → ℝ} (h : ∀ k, Tr (Q k) (t k)) (l : κ → ℝ) (p : ∀ k, 0 ≤ l k) : Tr (fun f => ∑ k, l k*Q k f) (∑ k, l k*t k) := by
  choose ι i a x y z using h
  --> ι : κ → Type;  i : (k : κ) → Fintype (ι k);  a : (k : κ) → ι k → Space → ℝ
  --> x : ∀ (k : κ) (i : ι k), L2 (a k i);  y : ∀ (k : κ), ∑ i, ∫ (x : Space), a k i x ^ 2 ≤ t k
  --> z : ∀ (k : κ) (f : Space → ℝ), Tf f → Q k f ≤ ∑ i, (∫ (x : Space), a k i x * f x) ^ 2
  refine ⟨Σ k, ι k,inferInstance,fun j x => √(l j.1)*a j.1 j.2 x,fun j => (x _ _).c _,?_,fun f hf => ?_⟩ <;>
    simp only [Fintype.sum_sigma,mul_assoc,integral_const_mul,mul_pow,sq_sqrt (p _),← mul_sum]
  --> ⊢ ∑ x, l x * ∑ i, ∫ (a_1 : Space), a x i a_1 ^ 2 ≤ ∑ k, l k * t k
  · exact sum_le_sum fun k _ => mul_le_mul_of_nonneg_left (y k) (p k)
  --> f : Space → ℝ;  hf : Tf f
  --> ⊢ ∑ k, l k * Q k f ≤ ∑ x, l x * ∑ i, (∫ (a_1 : Space), a x i a_1 * f a_1) ^ 2
  · exact sum_le_sum fun k _ => mul_le_mul_of_nonneg_left (z k f hf) (p k)
lemma Tr.map {Q t} (h : Tr Q t) (P A : (Space → ℝ) → Space → ℝ) (hP : ∀ f, Tf f → Tf (P f)) (hA : ∀ a, L2 a → L2 (A a) ∧ ∫ x, A a x^2 ≤ ∫ x, a x^2) (e : ∀ a f, ∫ x, A a x*f x=∫ x, a x*P f x) : Tr (fun f => Q (P f)) t := by
  obtain ⟨ι,i,c,x,y,z⟩ := h
  --> ι : Type;  i : Fintype ι;  c : ι → Space → ℝ;  x : ∀ (i : ι), L2 (c i)
  --> y : ∑ i, ∫ (x : Space), c i x ^ 2 ≤ t
  --> z : ∀ (f : Space → ℝ), Tf f → Q f ≤ ∑ i, (∫ (x : Space), c i x * f x) ^ 2
  exact ⟨ι,i,fun i => A (c i),fun i => (hA _ (x i)).1,(sum_le_sum fun i _ => (hA _ (x i)).2).trans y,fun f hf => by simpa only [e] using z _ (hP f hf)⟩
def gr (f : Space → ℝ) (x : Space) : Space := WithLp.toLp 2 fun k => Dk k f x
open scoped RealInnerProductSpace
lemma in3 (x y : Space) : ⟪x,y⟫=x 0*y 0+x 1*y 1+x 2*y 2 := by simp [PiLp.inner_apply,Fin.sum_univ_three,mul_comm]
lemma gri (f x v) : fderiv ℝ f x v=⟪v,gr f x⟫ := by simp [fdv,in3,gr,Fin.sum_univ_three]
lemma grs (f x) : gs f x=‖gr f x‖^2 := by rw [nsq]; /-> ⊢ gs f x = ∑ k, (gr f x).ofLp k ^ 2 -/ rfl
lemma grc {f} (h : ContDiff ℝ 1 f) : Continuous (gr f) := by have := Dkc h; unfold gr; /-> this : ∀ (k : Fin 3), Continuous (Dk k f)  ⊢ Continuous fun x => WithLp.toLp 2 fun k => Dk k f x -/ fun_prop
lemma Bd.iso {k W t} (h : Bd k W t) (R : Space ≃ₗᵢ[ℝ] Space) (c : Space) : Bd k (fun x => W (R x+c)) t := by
  have I (F : Space → ℝ) : ∫ x, F (R x+c)=∫ x, F x := (R.measurePreserving.integral_comp R.toHomeomorph.measurableEmbedding fun x => F (x+c)).trans (integral_add_right_eq_self F c)
  refine (Tr.map h (fun f y => f (R.symm (y-c))) (fun a x => a (R x+c)) (fun f hf => ⟨hf.1.comp (R.symm.contDiff.comp (by fun_prop)),hf.2.comp_homeomorph ((Homeomorph.subRight c).trans R.symm.toHomeomorph)⟩) (fun a ha => ⟨⟨ha.1.comp (by fun_prop),ha.2.comp_measurePreserving ((measurePreserving_add_right volume c).comp R.measurePreserving)⟩,(I fun x => a x^2).le⟩) (fun a f => by symm; rw [← I]; simp)).mono (fun f hf => ge_of_eq ?_) le_rfl
  --> f : Space → ℝ;  hf : Tf f
  --> ⊢ ∫ (x : Space), W x * (fun y => f (R.symm (y - c))) x ^ 2 - k / 2 * gs (fun y => f (R.symm (y - c))) x = ∫ (x : Space), (fun x => W (R x + c)) x * f x ^ 2 - k / 2 * gs f x
  have this (y) : gr (fun y => f (R.symm (y-c))) y=R (gr f (R.symm (y-c))) := ext_inner_left ℝ fun v => by
    --> y v : Space  ⊢ ⟪v, gr (fun y => f (R.symm (y - c))) y⟫ = ⟪v, R (gr f (R.symm (y - c)))⟫
    have : HasFDerivAt (fun y => f (R.symm (y-c))) _ y := (dif hf.1 _).hasFDerivAt.comp y (R.symm.hasFDerivAt.comp y ((hasFDerivAt_id y).sub_const c))
    --> this : HasFDerivAt (fun y => f (R.symm (y - c))) (fderiv ℝ f (R.symm (y - c)) ∘SL ↑↑R.symm ∘SL ContinuousLinearMap.id ℝ Space) y
    rw [← gri,this.fderiv]; /-> ⊢ (fderiv ℝ f (R.symm (y - c)) ∘SL ↑↑R.symm ∘SL ContinuousLinearMap.id ℝ Space) v = ⟪v, R (gr f (R.symm (y - c)))⟫ -/ simp [gri,LinearIsometryEquiv.inner_map_eq_flip]
  rw [← I]; simp only [grs,this]; /-> ⊢ ∫ (x : Space), W (R x + c) * f (R.symm (R x + c - c)) ^ 2 - k / 2 * ‖R (gr f (R.symm (R x + c - c)))‖ ^ 2 = ∫ (x : Space), W (R x + c) * f x ^ 2 - k / 2 * ‖gr f x‖ ^ 2 -/ simp
def BD (k : ℝ) (W : Space → ℝ) (t : ℝ) := Continuous W ∧ Bd k W t
lemma gs0 (f x) : 0 ≤ gs f x := by unfold gs; positivity
lemma BD.sum {κ : Type} [Fintype κ] {W : κ → _} {t : κ → ℝ} {k} (h : ∀ i, BD k (W i) (t i)) (l : κ → ℝ) (p : ∀ k, 0 ≤ l k) {k' V s} (c : Continuous V) (a : (∑ i, l i)*k ≤ k') (b : ∀ x, V x ≤ ∑ i, l i*W i x) (d : ∑ i, l i*t i ≤ s) : BD k' V s :=
  ⟨c,(Tr.sum (fun i => (h i).2) l p).mono (fun f hf => (HI.o (hf.q c _)).le (.s _ fun i => (HI.o (hf.q (h i).1 _)).m _) fun x => by
    --> ⊢ V x * f x ^ 2 - k' / 2 * gs f x ≤ ∑ i, l i * (W i x * f x ^ 2 - k / 2 * gs f x)
    simp only [mul_sub,sum_sub_distrib,← mul_assoc,← sum_mul]
    --> ⊢ V x * f x ^ 2 - k' / 2 * gs f x ≤ (∑ i, l i * W i x) * f x ^ 2 - (∑ i, l i) * (k / 2) * gs f x
    nlinarith [gs0 f x,mul_le_mul_of_nonneg_right (b x) (sq_nonneg (f x))]) d⟩
lemma BD.iso {k W t} (h : BD k W t) (R : Space ≃ₗᵢ[ℝ] Space) (c : Space) : BD k (fun x => W (R x+c)) t := ⟨h.1.comp (by fun_prop),h.2.iso R c⟩
lemma BD.sc {k W t} (h : BD k W t) (l : ℝ) (p : 0 ≤ l) {k' V} (c : Continuous V) (a : l*k ≤ k') (b : ∀ x, V x ≤ l*W x) : BD k' V (l*t) :=
  BD.sum (fun _ : Unit => h) (fun _ => l) (fun _ => p) c (by simpa) (by simpa) (by simp)
lemma ims {W V t s} (a : BD 1 W t) (b : BD 1 V s) (v : Space) (c : ℝ) : BD 1 (fun x => W x*cos (⟪v,x⟫-c)^2+V x*sin (⟪v,x⟫-c)^2-‖v‖^2/2) (t+s) := by
  have ci : ContDiff ℝ 1 fun x : Space => ⟪v,x⟫-c := (contDiff_const.inner ℝ contDiff_id).sub contDiff_const
  have T {χ f : Space → ℝ} (h : ContDiff ℝ 1 χ) (hf : Tf f) : Tf fun x => χ x*f x := ⟨h.mul hf.1,hf.2.mul_left⟩
  have M {Q t} {χ : Space → ℝ} (q : Tr Q t) (h : ContDiff ℝ 1 χ) (b : ∀ x, |χ x| ≤ 1) := q.map (fun f x => χ x*f x) (fun f x => χ x*f x) (fun f => T h) (fun a ha => ⟨ha.b h.continuous b,integral_mono (ha.b h.continuous b).2.integrable_sq ha.2.integrable_sq fun x => by simpa only [mul_pow] using mul_le_of_le_one_left (sq_nonneg (a x)) ((sq_le_one_iff_abs_le_one _).2 (b x))⟩) (fun a f => by congr! 2; /-> a✝ : BD 1 W t✝;  Q : (Space → ℝ) → ℝ;  χ : Space → ℝ;  q : Tr Q t;  h : ContDiff ℝ 1 χ;  b : ∀ (x : Space), |χ x| ≤ 1;  a f : Space → ℝ  ⊢ χ x✝ * a x✝ * f x✝ = a x✝ * (χ x✝ * f x✝) -/ ring)
  --> M : ∀ {Q : (Space → ℝ) → ℝ} {t : ℝ} {χ : Space → ℝ}, Tr Q t → ContDiff ℝ 1 χ → (∀ (x : Space), |χ x| ≤ 1) → Tr (fun f => Q fun x => χ x * f x) t
  have A {P Q} (p : Tr P t) (q : Tr Q s) : Tr (fun f => P f+Q f) (t+s) := by
    simpa using Tr.sum (Q:=![P,Q]) (t:=![t,s]) (by simp [Fin.forall_fin_two,p,q]) 1 (by simp)
  have := a.1; have := b.1
  --> this✝ : Continuous W;  this : Continuous V
  refine ⟨by fun_prop,(A (M a.2 ci.cos fun _ => abs_cos_le_one _) (M b.2 ci.sin fun _ => abs_sin_le_one _)).mono (fun f hf => le_of_eq ?_) le_rfl⟩
  --> f : Space → ℝ;  hf : Tf f
  --> ⊢ ∫ (x : Space), … x * f x ^ 2 - 1 / 2 * gs f x = (∫ (x : Space), W x * (fun x => cos (⟪v, x⟫ - c) * f x) x ^ 2 - 1 / 2 * gs (fun x => cos (⟪v, x⟫ - c) * f x) x) + ∫ (x : Space), V x * (fun x => sin (⟪v, x⟫ - c) * f x) x ^ 2 - 1 / 2 * gs (fun x => sin (⟪v, x⟫ - c) * f x) x
  refine (((HI.o ((T ci.cos hf).q a.1 1)).a (.o ((T ci.sin hf).q b.1 1))).cf fun x => ?_).2
  --> x : Space  ⊢ … = W x * (cos (⟪v, x⟫ - c) * f x) ^ 2 - … + (V x * (sin (⟪v, x⟫ - c) * f x) ^ 2 - …)
  have d : HasFDerivAt (fun x : Space => ⟪v,x⟫-c) (innerSL ℝ v) x := (innerSL ℝ v).hasFDerivAt.sub_const c
  simp only [gs,Dkm ci.cos hf.1,Dkm ci.sin hf.1]
  --> ⊢ (… - ‖v‖ ^ 2 / 2) * f x ^ 2 - 1 / 2 * ∑ k, Dk k f x ^ 2 = W x * (cos (⟪v, x⟫ - c) * f x) ^ 2 - 1 / 2 * ∑ x_1, (Dk x_1 (fun x => cos (⟪v, x⟫ - c)) x * f x + cos (⟪v, x⟫ - c) * Dk x_1 f x) ^ 2 + (V x * (sin (⟪v, x⟫ - c) * f x) ^ 2 - 1 / 2 * ∑ x_1, (Dk x_1 (fun x => sin (⟪v, x⟫ - c)) x * f x + sin (⟪v, x⟫ - c) * Dk x_1 f x) ^ 2)
  simp only [Dk,d.cos.fderiv,d.sin.fderiv,nsq,Fin.sum_univ_three]
  simp [EuclideanSpace.inner_single_right]
  have := sin_sq_add_cos_sq (⟪v,x⟫-c)
  --> this : sin (⟪v, x⟫ - c) ^ 2 + cos (⟪v, x⟫ - c) ^ 2 = 1  ⊢ (long)
  linear_combination ((v 0^2+v 1^2+v 2^2)*f x^2+fderiv ℝ f x (ek 0)^2+fderiv ℝ f x (ek 1)^2+fderiv ℝ f x (ek 2)^2)/2*this
def Gv (n d w : Space) (c : ℝ) : Space := w-((⟪d,w⟫/(1+⟪d,n⟫))•n+(c*d 2/(2*(1+⟪d,n⟫)))•(ek 2-(d 2/(1+⟪d,n⟫))•n))
lemma inb (d : Space) {n : Space} (h : ‖n‖ ≤ 1) : |⟪d,n⟫| ≤ ‖d‖ := (abs_real_inner_le_norm d n).trans (mul_le_of_le_one_right (norm_nonneg _) h)
lemma ine (d : Space) : ⟪d,ek 2⟫=d 2 := by simp [in3]
lemma Gvb (n d w : Space) (c m : ℝ) (hn : ‖n‖ ≤ 1) (hm : 1 ≤ m) (hd : 1+m*‖d‖ ≤ m) : ‖Gv n d w c‖^2 ≤ ‖w‖^2-2*⟪w,n⟫*⟪d,w⟫-c*w 2*d 2+m*(⟪d,w⟫^2+‖w‖^2*⟪d,n⟫^2)+m^2*(1.1*⟪d,w⟫^2+0.1*‖w‖^2*⟪d,n⟫^2+(‖w‖^2/10+8*m^2*c^2)*d 2^2) := by
  have jj := abs_le.1 (inb d hn)
  --> jj : -‖d‖ ≤ ⟪d, n⟫ ∧ ⟪d, n⟫ ≤ ‖d‖
  have J : 1 ≤ m*(1+⟪d,n⟫) := by nlinarith
  have J0 : 0<1+⟪d,n⟫ := by nlinarith
  obtain ⟨r,hr⟩ : ∃ r, r=(1+⟪d,n⟫)⁻¹ := ⟨_,rfl⟩
  have r0 : 0< r := by rw [hr]; /-> ⊢ 0 < (1 + ⟪d, n⟫)⁻¹ -/ positivity
  have rm : r ≤ m := by rw [hr]; field_simp; /-> ⊢ 1 ≤ (1 + ⟪d, n⟫) * m -/ linarith
  have r1 : r*(1+⟪d,n⟫)=1 := by rw [hr]; /-> ⊢ (1 + ⟪d, n⟫)⁻¹ * (1 + ⟪d, n⟫) = 1 -/ field_simp
  have z (d : Space) : |d 2| ≤ ‖d‖ := ine d ▸ inb d (by simp)
  have e : Gv n d w c=w-((⟪d,w⟫*r)•n+(c*d 2*r/2)•(ek 2-(d 2*r)•n)) := by rw [Gv,hr]; congr 3; /-> ⊢ c * d.ofLp 2 / (2 * (1 + ⟪d, n⟫)) = c * d.ofLp 2 * (1 + ⟪d, n⟫)⁻¹ / 2 -/ field_simp
  have a : ‖ek 2-(d 2*r)•n‖ ≤ m := by
    grw [norm_sub_le,norm_smul,norm_mul,norm_of_nonneg r0.le,norm_eq_abs,z,rm,hn]; simp; /-> ⊢ 1 + ‖d‖ * m ≤ m -/ linarith
  have b : ‖(⟪d,w⟫*r)•n+(c*d 2*r/2)•(ek 2-(d 2*r)•n)‖ ≤ |⟪d,w⟫| *m+|c| *|d 2| *m/2*m := by
    grw [norm_add_le,norm_smul,norm_smul,a,hn]
    --> ⊢ ‖⟪d, w⟫ * r‖ * 1 + ‖c * d.ofLp 2 * r / 2‖ * m ≤ |⟪d, w⟫| * m + |c| * |d.ofLp 2| * m / 2 * m
    simp only [norm_mul,norm_div,norm_eq_abs,abs_of_pos r0,abs_two,mul_one]; /-> ⊢ |⟪d, w⟫| * r + |c| * |d.ofLp 2| * r / 2 * m ≤ |⟪d, w⟫| * m + |c| * |d.ofLp 2| * m / 2 * m -/ gcongr
  rw [e,norm_sub_sq_real]; grw [b]
  --> ⊢ ‖w‖ ^ 2 - 2 * ⟪w, (⟪d, w⟫ * r) • n + (c * d.ofLp 2 * r / 2) • (ek 2 - (d.ofLp 2 * r) • n)⟫ + (|⟪d, w⟫| * m + |c| * |d.ofLp 2| * m / 2 * m) ^ 2 ≤ …
  simp only [inner_add_right,inner_sub_right,inner_smul_right,ine]
  --> ⊢ ‖w‖ ^ 2 - 2 * (⟪d, w⟫ * r * ⟪w, n⟫ + c * d.ofLp 2 * r / 2 * (w.ofLp 2 - d.ofLp 2 * r * ⟪w, n⟫)) + … ≤ …
  have wn := inb w hn
  --> wn : |⟪w, n⟫| ≤ ‖w‖
  generalize ⟪d,w⟫=u,⟪d,n⟫=j,⟪w,n⟫=p at *
  --> u j p : ℝ;  jj : -‖d‖ ≤ j ∧ j ≤ ‖d‖;  J : 1 ≤ m * (1 + j);  J0 : 0 < 1 + j;  hr : r = (1 + j)⁻¹
  --> r1 : r * (1 + j) = 1
  --> e : Gv n d w c = w - ((u * r) • n + (c * d.ofLp 2 * r / 2) • (ek 2 - (d.ofLp 2 * r) • n))
  --> b : ‖(u * r) • n + (c * d.ofLp 2 * r / 2) • (ek 2 - (d.ofLp 2 * r) • n)‖ ≤ |u| * m + |c| * |d.ofLp 2| * m / 2 * m
  --> wn : |p| ≤ ‖w‖
  --> ⊢ ‖w‖ ^ 2 - 2 * (u * r * p + c * d.ofLp 2 * r / 2 * (w.ofLp 2 - d.ofLp 2 * r * p)) + (|u| * m + |c| * |d.ofLp 2| * m / 2 * m) ^ 2 ≤ ‖w‖ ^ 2 - 2 * p * u - c * w.ofLp 2 * d.ofLp 2 + m * (u ^ 2 + ‖w‖ ^ 2 * j ^ 2) + m ^ 2 * (1.1 * u ^ 2 + 0.1 * ‖w‖ ^ 2 * j ^ 2 + …)
  have m2 : r ≤ m^2 := by nlinarith
  have t1 : p*u*j*r ≤ ‖w‖*|u| *|j| *m := (le_abs_self _).trans (by simp only [abs_mul,abs_of_pos r0]; /-> ⊢ |p| * |u| * |j| * r ≤ ‖w‖ * |u| * |j| * m -/ gcongr)
  have t2 : w 2*c*d 2*j*r ≤ ‖w‖*|c| *|d 2| *|j| *m^2 := (le_abs_self _).trans (by simp only [abs_mul,abs_of_pos r0]; gcongr; /-> ⊢ |w.ofLp 2| ≤ ‖w‖ -/ exact z w)
  have t3 : p*c*d 2*d 2*r^2 ≤ ‖w‖*|c| *|d 2| *|d 2| *m^2 := (le_abs_self _).trans (by simp only [abs_mul,abs_pow,abs_of_pos r0]; /-> ⊢ |p| * |c| * |d.ofLp 2| * |d.ofLp 2| * r ^ 2 ≤ ‖w‖ * |c| * |d.ofLp 2| * |d.ofLp 2| * m ^ 2 -/ gcongr)
  have q := sub_nonneg.2 hm
  --> q : 0 ≤ m - 1
  have : 0 ≤ m*(|u|-‖w‖*|j|)^2+m^2*((‖w‖*|j|-5*|c| *|d 2|)^2/10+|d 2|^2*(‖w‖-5*|c|)^2/10+(|u|-5*m*|c| *|d 2|)^2/10+|c|^2*|d 2|^2*(5*(m-1)*(m+1)+m^2/4)) := by positivity
  rw [← sq_abs u,← sq_abs j,← sq_abs c,← sq_abs (d 2)]
  --> ⊢ … ≤ … + m * (|u| ^ 2 + ‖w‖ ^ 2 * |j| ^ 2) + m ^ 2 * (1.1 * |u| ^ 2 + 0.1 * ‖w‖ ^ 2 * |j| ^ 2 + (‖w‖ ^ 2 / 10 + 8 * m ^ 2 * |c| ^ 2) * |d.ofLp 2| ^ 2)
  linear_combination this+2*t1+t2+t3-(2*p*u+c*w 2*d 2)*r1
structure Chi (χ : Space → ℝ) (n : Space → Space) (h : Space → ℝ) : Prop where
  c : ContDiff ℝ 1 χ
  cn : ContDiff ℝ 1 n
  ch : Continuous h
  d : ∀ x, HasFDerivAt χ (innerSL ℝ (n x)) x
  b : ∀ x, ‖n x‖ ≤ 1
  e : ∀ d x v, fderiv ℝ (fun x => 1+⟪d,n x⟫) x v=h x*d 2*v 2
lemma Chi.l {χ n h} (C : Chi χ n h) (x y) : |χ x-χ y| ≤ ‖x-y‖ := by
  simpa using convex_univ.norm_image_sub_le_of_norm_hasFDerivWithin_le (C:=1) (fun x _ => (C.d x).hasFDerivWithinAt) (fun x _ => by simpa using C.b x) (Set.mem_univ y) (Set.mem_univ x)
lemma Chi.j {χ n h} (C : Chi χ n h) {d : Space} (hd : ‖d‖<1) (x) : 0<1+⟪d,n x⟫ := by linarith [(abs_le.1 (inb d (C.b x))).1]
lemma def1 {χ n h W t} (C : Chi χ n h) (d : Space) (hd : ‖d‖<1) (B : Bd 1 W t) : Tr (fun f => ∫ x, (W (x+χ x•d)*f x^2-‖Gv (n x) d (gr f x) (f x*h x)‖^2/2)) t := by
  let J (x) := 1+⟪d,n x⟫
  have J0 : ∀ x, 0<J x := C.j hd
  have cJ : ContDiff ℝ 1 J := contDiff_const.add (contDiff_const.inner ℝ C.cn)
  have cs := cJ.sqrt fun x => (J0 x).ne'
  --> cs : ContDiff ℝ 1 fun y => √(J y)
  have s0 (x) := (sqrt_pos.2 (J0 x)).ne'
  --> s0 : ∀ (x : Space), √(J x) ≠ 0
  have ap : ApproximatesLinearOn (fun x => x+χ x•d) (ContinuousLinearEquiv.refl ℝ Space : Space →L[ℝ] Space) Set.univ ‖d‖₊ := fun x _ y _ => by
    --> x : Space;  x✝¹ : x ∈ Set.univ;  y : Space;  x✝ : y ∈ Set.univ
    --> ⊢ ‖(fun x => x + χ x • d) x - (fun x => x + χ x • d) y - ↑(ContinuousLinearEquiv.refl ℝ Space) (x - y)‖ ≤ ↑‖d‖₊ * ‖x - y‖
    change ‖x+χ x•d-(y+χ y•d)-(x-y)‖ ≤ ‖d‖*_
    --> ⊢ ‖x + χ x • d - (y + χ y • d) - (x - y)‖ ≤ ‖d‖ * ‖x - y‖
    rw [show x+χ x•d-(y+χ y•d)-(x-y)=(χ x-χ y)•d by module,norm_smul,mul_comm]; gcongr; /-> ⊢ ‖χ x - χ y‖ ≤ ‖x - y‖ -/ exact C.l x y
  obtain ⟨Φ,hΦ⟩ : ∃ Φ : Space ≃ₜ Space, ⇑Φ=fun x => x+χ x•d := ⟨ap.toHomeomorph _ (.inr (by simp; exact hd)),rfl⟩
  let L (x) := ContinuousLinearMap.id ℝ Space+(innerSL ℝ (n x)).smulRight d
  have D (x) : HasFDerivAt Φ (L x) x := hΦ ▸ (hasFDerivAt_id x).fun_add ((C.d x).smul_const d)
  have dt (x) : (L x).det=J x := (LinearMap.transvection.det (innerSL ℝ (n x)).toLinearMap d).trans (by simp [J,real_inner_comm])
  have ci : ContDiff ℝ 1 Φ.symm := Φ.contDiff_symm (f₀':=fun x => (L x).toContinuousLinearEquivOfDetNeZero (dt x ▸ (J0 x).ne')) (by simpa using D) (by rw [hΦ]; /-> ⊢ ContDiff ℝ 1 fun x => x + χ x • d -/ exact contDiff_id.add (C.c.smul contDiff_const))
  have I (F : Space → ℝ) : ∫ x, F x=∫ x, J x*F (Φ x) := by
    simpa [dt,abs_of_pos (J0 _)] using integral_image_eq_integral_abs_det_fderiv_smul volume .univ (fun x _ => (D x).hasFDerivWithinAt) Φ.injective.injOn F
  have I' (F : Space → ℝ) : Integrable F ↔ Integrable fun x => J x*F (Φ x) := by
    simpa [dt,abs_of_pos (J0 _)] using integrableOn_image_iff_integrableOn_abs_det_fderiv_smul volume .univ (fun x _ => (D x).hasFDerivWithinAt) Φ.injective.injOn F
  let P (f : Space → ℝ) (y) := f (Φ.symm y)*(√(J (Φ.symm y)))⁻¹
  have T (f) (hf : Tf f) : Tf (P f) := ⟨(hf.1.mul (cs.inv s0)).comp ci,(hf.2.comp_homeomorph Φ.symm).mul_right⟩
  have Pe (f x) : f x=√(J x)*P f (Φ x) := by have := s0 x; simp [P]; /-> this : √(J x) ≠ 0  ⊢ f x = √(J x) * (f x * (√(J x))⁻¹) -/ field_simp
  have s2 (x) := sq_sqrt (J0 x).le
  --> s2 : ∀ (x : Space), √(J x) ^ 2 = J x
  refine (Tr.map B P (fun a x => √(J x)*a (Φ x)) T (fun a ha => ?_) (fun a f => ?_)).mono (fun f hf => ge_of_eq ?_) le_rfl
  --> a : Space → ℝ;  ha : L2 a
  --> ⊢ (L2 fun x => √(J x) * a (Φ x)) ∧ ∫ (x : Space), (√(J x) * a (Φ x)) ^ 2 ≤ ∫ (x : Space), a x ^ 2
  · have c : Continuous fun x => √(J x)*a (Φ x) := cs.continuous.mul (ha.1.comp Φ.continuous)
    simp only [L2,memLp_two_iff_integrable_sq c.aestronglyMeasurable,mul_pow,s2]
    --> ⊢ ((Continuous fun x => √(J x) * a (Φ x)) ∧ Integrable (fun x => J x * a (Φ x) ^ 2) volume) ∧ ∫ (x : Space), J x * a (Φ x) ^ 2 ≤ ∫ (x : Space), a x ^ 2
    exact ⟨⟨c,(I' _).1 ha.2.integrable_sq⟩,(I fun x => a x^2).ge⟩
  --> a f : Space → ℝ  ⊢ ∫ (x : Space), √(J x) * a (Φ x) * f x = ∫ (x : Space), a x * P f x
  · symm; rw [I]; refine congrArg _ (funext fun x => ?_); rw [Pe f x]; /-> x : Space  ⊢ J x * (a (Φ x) * P f (Φ x)) = √(J x) * a (Φ x) * (√(J x) * P f (Φ x)) -/ linear_combination -a (Φ x)*P f (Φ x)*s2 x
  --> f : Space → ℝ;  hf : Tf f  ⊢ ∫ (x : Space), W x * P f x ^ 2 - 1 / 2 * gs (P f) x = …
  rw [I]; refine congrArg _ (funext fun x => ?_)
  --> x : Space  ⊢ J x * (W (Φ x) * P f (Φ x) ^ 2 - 1 / 2 * gs (P f) (Φ x)) = …
  have q : HasFDerivAt f _ x := (((dif cJ x).hasFDerivAt.sqrt (J0 x).ne').fun_mul ((dif (T f hf).1 _).hasFDerivAt.comp x (D x))).congr_of_eventuallyEq (.of_forall (Pe f))
  --> q : HasFDerivAt f (√(J x) • fderiv ℝ (P f) (Φ x) ∘SL L x + (P f ∘ ⇑Φ) x • (1 / (2 * √(J x))) • fderiv ℝ J x) x
  have := J0 x; have := s0 x
  --> this✝ : 0 < J x;  this : √(J x) ≠ 0
  have e : gr f x=√(J x)•(gr (P f) (Φ x)+⟪d,gr (P f) (Φ x)⟫•n x)+(f x*h x*d 2/(2*J x))•ek 2 := ext_inner_left ℝ fun v => by
    --> v : Space
    --> ⊢ ⟪v, gr f x⟫ = ⟪v, √(J x) • (gr (P f) (Φ x) + ⟪d, gr (P f) (Φ x)⟫ • n x) + (f x * h x * d.ofLp 2 / (2 * J x)) • ek 2⟫
    rw [← gri,q.fderiv,Pe f x]
    --> ⊢ (√(J x) • fderiv ℝ (P f) (Φ x) ∘SL L x + (P f ∘ ⇑Φ) x • (1 / (2 * √(J x))) • fderiv ℝ J x) v = ⟪v, … + (√(J x) * P f (Φ x) * h x * d.ofLp 2 / (2 * J x)) • ek 2⟫
    have : fderiv ℝ J x v=_ := C.e d x v
    --> this : (fderiv ℝ J x) v = h x * d.ofLp 2 * v.ofLp 2
    simp [this,L,gri (P f),inner_add_right,inner_add_left,inner_smul_right,inner_smul_left,ine,real_inner_comm v]
    --> ⊢ √(J x) * ⟪v, gr (P f) (Φ x)⟫ + √(J x) * (⟪v, n x⟫ * ⟪d, gr (P f) (Φ x)⟫) + P f (Φ x) * ((√(J x))⁻¹ * 2⁻¹ * (h x * d.ofLp 2 * v.ofLp 2)) = √(J x) * ⟪v, gr (P f) (Φ x)⟫ + √(J x) * (⟪d, gr (P f) (Φ x)⟫ * ⟪v, n x⟫) + √(J x) * P f (Φ x) * h x * d.ofLp 2 / (2 * J x) * v.ofLp 2
    field_simp; rw [s2]; /-> ⊢ (J x * (⟪v, gr (P f) (Φ x)⟫ + ⟪v, n x⟫ * ⟪d, gr (P f) (Φ x)⟫) * 2 + P f (Φ x) * h x * d.ofLp 2 * v.ofLp 2) * J x = J x * ((⟪v, gr (P f) (Φ x)⟫ + ⟪v, n x⟫ * ⟪d, gr (P f) (Φ x)⟫) * 2 * J x + P f (Φ x) * h x * d.ofLp 2 * v.ofLp 2) -/ ring
  have e2 : Gv (n x) d (gr f x) (f x*h x)=√(J x)•gr (P f) (Φ x) := by
    rw [e]; simp only [Gv,inner_add_right,inner_smul_right,ine,J] at *
    --> J0 : ∀ (x : Space), 0 < 1 + ⟪d, n x⟫;  cJ : ContDiff ℝ 1 fun x => 1 + ⟪d, n x⟫
    --> cs : ContDiff ℝ 1 fun y => √(1 + ⟪d, n y⟫);  s0 : ∀ (x : Space), √(1 + ⟪d, n x⟫) ≠ 0
    --> dt : ∀ (x : Space), (L x).det = 1 + ⟪d, n x⟫
    --> I : ∀ (F : Space → ℝ), ∫ (x : Space), F x = ∫ (x : Space), (1 + ⟪d, n x⟫) * F (Φ x)
    --> I' : ∀ (F : Space → ℝ), Integrable F volume ↔ Integrable (fun x => (1 + ⟪d, n x⟫) * F (Φ x)) volume
    --> Pe : ∀ (f : Space → ℝ) (x : Space), f x = √(1 + ⟪d, n x⟫) * P f (Φ x)
    --> s2 : ∀ (x : Space), √(1 + ⟪d, n x⟫) ^ 2 = 1 + ⟪d, n x⟫
    --> q : HasFDerivAt f (√(1 + ⟪d, n x⟫) • fderiv ℝ (P f) (Φ x) ∘SL L x + (P f ∘ ⇑Φ) x • (1 / (2 * √(1 + ⟪d, n x⟫))) • fderiv ℝ (fun x => 1 + ⟪d, n x⟫) x) x
    --> this✝ : 0 < 1 + ⟪d, n x⟫;  this : √(1 + ⟪d, n x⟫) ≠ 0
    --> e : gr f x = √(1 + ⟪d, n x⟫) • … + (f x * h x * d.ofLp 2 / (2 * (1 + ⟪d, n x⟫))) • ek 2
    --> ⊢ √(1 + ⟪d, n x⟫) • (gr (P f) (Φ x) + ⟪d, gr (P f) (Φ x)⟫ • n x) + (f x * h x * d.ofLp 2 / (2 * (1 + ⟪d, n x⟫))) • ek 2 - (((√(1 + ⟪d, n x⟫) * (⟪d, gr (P f) (Φ x)⟫ + ⟪d, gr (P f) (Φ x)⟫ * ⟪d, n x⟫) + f x * h x * d.ofLp 2 / (2 * (1 + ⟪d, n x⟫)) * d.ofLp 2) / (1 + ⟪d, n x⟫)) • n x + (f x * h x * d.ofLp 2 / (2 * (1 + ⟪d, n x⟫))) • (ek 2 - (d.ofLp 2 / (1 + ⟪d, n x⟫)) • n x)) = √(1 + ⟪d, n x⟫) • gr (P f) (Φ x)
    match_scalars <;> field_simp <;> ring
  rw [e2,norm_smul,Pe f x,grs]; simp only [mul_pow,norm_eq_abs,sq_abs,s2,hΦ]; /-> ⊢ J x * (W (x + χ x • d) * P f (x + χ x • d) ^ 2 - 1 / 2 * ‖gr (P f) (x + χ x • d)‖ ^ 2) = W (x + χ x • d) * (J x * P f (x + χ x • d) ^ 2) - J x * ‖gr (P f) (x + χ x • d)‖ ^ 2 / 2 -/ ring
lemma deform {κ : Type} [Fintype κ] {χ n h} (C : Chi χ n h) {W : κ → _} {t : κ → ℝ} (B : ∀ i, BD 1 (W i) (t i)) (l : κ → ℝ) (d : κ → Space) (l0 : ∀ i, 0 ≤ l i) (l1 : ∑ i, l i=1) (s m H : ℝ) (hm : 1 ≤ m) (hd : ∀ i, 1+m*‖d i‖ ≤ m) (hH : ∀ x, h x^2 ≤ H)
    (m1 : ∀ u, ∑ i, l i*⟪d i,u⟫=0) (m2 : ∀ u, ∑ i, l i*⟪d i,u⟫^2 ≤ s^2*‖u‖^2) : BD (1+s^2*(2*m+1.3*m^2)) (fun x => ∑ i, l i*W i (x+χ x•d i)-4*s^2*m^4*H) (∑ i, l i*t i) := by
  have d1 (i) : ‖d i‖<1 := by nlinarith [hd i]
  have := C.c.continuous; have := C.cn.continuous; have := C.ch; have := fun i => (B i).1
  --> this✝² : Continuous χ;  this✝¹ : Continuous n;  this✝ : Continuous h
  --> this : ∀ (i : κ), Continuous (W i)
  refine ⟨by fun_prop,(Tr.sum (fun i => def1 C (d i) (d1 i) (B i).2) l l0).mono (fun f hf => ?_) le_rfl⟩
  --> f : Space → ℝ;  hf : Tf f
  --> ⊢ ∫ (x : Space), … x * f x ^ 2 - (1 + s ^ 2 * (2 * m + 1.3 * m ^ 2)) / 2 * gs f x ≤ ∑ k, l k * ∫ (x : Space), W k (x + χ x • d k) * f x ^ 2 - ‖Gv (n x) (d k) (gr f x) (f x * h x)‖ ^ 2 / 2
  refine (HI.o (hf.q (by fun_prop) _)).le (.s _ fun i => (HI.o (hf.i ?_ fun x a b => ?_)).m _) fun x => ?_
  --> i : κ
  --> ⊢ Continuous fun x => W i (x + χ x • d i) * f x ^ 2 - ‖Gv (n x) (d i) (gr f x) (f x * h x)‖ ^ 2 / 2
  · have := grc hf.1; have := hf.1.continuous
    --> this✝ : Continuous (gr f);  this : Continuous f
    have := fun x => (C.j (d1 i) x).ne'
    --> this : ∀ (x : Space), 1 + ⟪d i, n x⟫ ≠ 0
    unfold Gv; /-> ⊢ Continuous fun x => W i (x + χ x • d i) * f x ^ 2 - ‖gr f x - ((⟪d i, gr f x⟫ / (1 + ⟪d i, n x⟫)) • n x + (f x * h x * (d i).ofLp 2 / (2 * (1 + ⟪d i, n x⟫))) • (ek 2 - ((d i).ofLp 2 / (1 + ⟪d i, n x⟫)) • n x))‖ ^ 2 / 2 -/ fun_prop (disch := simp [this])
  --> i : κ;  x : Space;  a : f x = 0;  b : ∀ (k : Fin 3), Dk k f x = 0
  --> ⊢ W i (x + χ x • d i) * f x ^ 2 - ‖Gv (n x) (d i) (gr f x) (f x * h x)‖ ^ 2 / 2 = 0
  · simp [show gr f x=0 by ext k; exact b k,a,Gv]
  --> x : Space
  --> ⊢ (∑ i, l i * W i (x + χ x • d i) - 4 * s ^ 2 * m ^ 4 * H) * f x ^ 2 - … ≤ ∑ i, l i * (W i (x + χ x • d i) * f x ^ 2 - ‖Gv (n x) (d i) (gr f x) (f x * h x)‖ ^ 2 / 2)
  rw [grs]; generalize gr f x=w
  --> w : Space
  --> ⊢ … - … * ‖w‖ ^ 2 ≤ ∑ i, l i * (W i (x + χ x • d i) * f x ^ 2 - ‖Gv (n x) (d i) w (f x * h x)‖ ^ 2 / 2)
  have a := sum_le_sum (s:=univ) fun i _ => mul_le_mul_of_nonneg_left (Gvb (n x) (d i) w (f x*h x) m (C.b x) hm (hd i)) (l0 i)
  --> a : ∑ i, l i * ‖Gv (n x) (d i) w (f x * h x)‖ ^ 2 ≤ ∑ i, l i * (‖w‖ ^ 2 - 2 * ⟪w, n x⟫ * ⟪d i, w⟫ - f x * h x * w.ofLp 2 * (d i).ofLp 2 + m * (⟪d i, w⟫ ^ 2 + ‖w‖ ^ 2 * ⟪d i, n x⟫ ^ 2) + m ^ 2 * (1.1 * ⟪d i, w⟫ ^ 2 + 0.1 * ‖w‖ ^ 2 * ⟪d i, n x⟫ ^ 2 + (‖w‖ ^ 2 / 10 + 8 * m ^ 2 * (f x * h x) ^ 2) * (d i).ofLp 2 ^ 2))
  have z1 := m1 (ek 2); have z2 := m2 (ek 2)
  --> z1 : ∑ i, l i * ⟪d i, ek 2⟫ = 0;  z2 : ∑ i, l i * ⟪d i, ek 2⟫ ^ 2 ≤ s ^ 2 * ‖ek 2‖ ^ 2
  simp only [ine,show ‖ek 2‖=1 by simp] at z1 z2
  --> z1 : ∑ x, l x * (d x).ofLp 2 = 0;  z2 : ∑ x, l x * (d x).ofLp 2 ^ 2 ≤ s ^ 2 * 1 ^ 2
  simp only [mul_add (l _),mul_sub (l _),mul_left_comm (l _),sum_add_distrib,sum_sub_distrib,← mul_sum,← sum_mul,l1,m1,z1] at a
  --> a : … ≤ 1 * ‖w‖ ^ 2 - 2 * ⟪w, n x⟫ * 0 - f x * h x * w.ofLp 2 * 0 + m * (∑ x, l x * ⟪d x, w⟫ ^ 2 + ‖w‖ ^ 2 * ∑ i, l i * ⟪d i, n x⟫ ^ 2) + m ^ 2 * (1.1 * ∑ i, l i * ⟪d i, w⟫ ^ 2 + 0.1 * ‖w‖ ^ 2 * ∑ i, l i * ⟪d i, n x⟫ ^ 2 + … * ∑ i, l i * (d i).ofLp 2 ^ 2)
  grw [z2,m2 w,m2 (n x),C.b x,mul_pow,hH x] at a
  --> a : … ≤ … + m * (s ^ 2 * ‖w‖ ^ 2 + ‖w‖ ^ 2 * (s ^ 2 * 1 ^ 2)) + m ^ 2 * (1.1 * (s ^ 2 * ‖w‖ ^ 2) + 0.1 * ‖w‖ ^ 2 * (s ^ 2 * 1 ^ 2) + (‖w‖ ^ 2 / 10 + 8 * m ^ 2 * (f x ^ 2 * H)) * (s ^ 2 * 1 ^ 2))
  simp only [mul_sub (l _),sum_sub_distrib,← mul_assoc (l _),← mul_div_assoc,← sum_mul,← sum_div]
  --> ⊢ … ≤ (∑ i, l i * W i (x + χ x • d i)) * f x ^ 2 - (∑ i, l i * ‖Gv (n x) (d i) w (f x * h x)‖ ^ 2) / 2
  linear_combination a/2
lemma chi (a b k z c : ℝ) (h : a^2+(b*k)^2 ≤ 1) : Chi (fun x => a*x 0+b*(cos (k*(x 2-z))-c)) (fun x => a•ek 0-(b*k*sin (k*(x 2-z)))•ek 2) (fun x => -(b*k^2*cos (k*(x 2-z)))) := by
  have D (t) := ((hasDerivAt_id' t).sub_const z).const_mul k
  --> D : ∀ (t : ℝ), HasDerivAt (fun y => k * (y - z)) (k * 1) t
  refine ⟨by fun_prop,by fun_prop,by fun_prop,fun x => ?_,fun x => ?_,fun d x v => ?_⟩
  --> x : Space  ⊢ HasFDerivAt … ((innerSL ℝ) (a • ek 0 - …)) x
  · exact ((Dk1 ((hasDerivAt_id' (x 0)).const_mul a)).fun_add (Dk1 (((D (x 2)).cos.sub_const c).const_mul b))).congr_fderiv (by ext v; simp [in3]; /-> v : Space  ⊢ a * v.ofLp 0 + -(b * (sin (k * (x.ofLp 2 - z)) * k) * v.ofLp 2) = a * v.ofLp 0 - b * k * sin (k * (x.ofLp 2 - z)) * v.ofLp 2 -/ ring)
  --> x : Space  ⊢ ‖a • ek 0 - (b * k * sin (k * (x.ofLp 2 - z))) • ek 2‖ ≤ 1
  · rw [← sq_le_one_iff₀ (norm_nonneg _),nsq]; simp [Fin.sum_univ_three]
    --> ⊢ a ^ 2 + (b * k * sin (k * (x.ofLp 2 - z))) ^ 2 ≤ 1
    nlinarith [mul_le_mul_of_nonneg_left (sin_sq_le_one (k*(x 2-z))) (sq_nonneg (b*k))]
  --> d x v : Space  ⊢ (fderiv ℝ (fun x => 1 + ⟪d, …⟫) x) v = … * d.ofLp 2 * v.ofLp 2
  · simp only [inner_sub_right,inner_smul_right,ine]
    --> ⊢ (fderiv ℝ (fun x => 1 + (a * ⟪d, ek 0⟫ - b * k * sin (k * (x.ofLp 2 - z)) * d.ofLp 2)) x) v = …
    rw [(Dk1 (((((D (x 2)).sin.const_mul (b*k)).mul_const (d 2)).const_sub (a*⟪d,ek 0⟫)).const_add 1)).fderiv]
    --> ⊢ (-(b * k * (cos (k * (x.ofLp 2 - z)) * (k * 1)) * d.ofLp 2) • EuclideanSpace.proj 2) v = …
    simp only [ContinuousLinearMap.smul_apply,smul_eq_mul]; change _*v 2=_; /-> ⊢ … * v.ofLp 2 = … -/ ring
end
section
open Function in
lemma locI {k : ℕ} (h : k<3) : LocallyIntegrable fun x : Space => 1/‖x‖^k :=
  locallyIntegrable_of_norm_le_rpow (C:=1) (α:=k) (by simp) (by simpa using h) (.of_forall fun x => by simp) (Measurable.aestronglyMeasurable (by fun_prop))
lemma Tf.sh {f} (h : Tf f) (A : Space) : Tf fun x => f (x+A) := ⟨h.1.comp (by fun_prop),h.2.comp_homeomorph (Homeomorph.addRight A)⟩
lemma hardy0 {f} (h : Tf f) : ∃ v, HI (fun x => 1/‖x‖^2*f x^2) v ∧ v ≤ 4*∫ x, gs f x := by
  have c := h.1.continuous
  --> c : Continuous f
  have i : Integrable fun x => 1/‖x‖^2*f x^2 := by simp only [sq (f _)]; /-> ⊢ Integrable (fun x => 1 / ‖x‖ ^ 2 * (f x * f x)) volume -/ exact (locI (k:=2) (by simp)).integrable_smul_right_of_hasCompactSupport (c.mul c) h.2.mul_left
  refine ⟨_,.o i,?_⟩
  --> ⊢ ∫ (x : Space), 1 / ‖x‖ ^ 2 * f x ^ 2 ≤ 4 * ∫ (x : Space), gs f x
  have ae : ∀ᵐ x : Space, x≠0 := Measure.ae_ne _ _
  refine le_of_tendsto (tendsto_integral_filter_of_dominated_convergence (l:=nhdsWithin (0:ℝ) (Set.Ioi 0)) (F:=fun e x => 1/(‖x‖^2+e)*f x^2) _ (.of_forall fun _ => Measurable.aestronglyMeasurable (by fun_prop)) ?_ i ?_) ?_
  --> ⊢ ∀ᶠ (n : ℝ) in nhdsWithin 0 (Set.Ioi 0), ∀ᵐ (a : Space), ‖1 / (‖a‖ ^ 2 + n) * f a ^ 2‖ ≤ 1 / ‖a‖ ^ 2 * f a ^ 2
  · filter_upwards [self_mem_nhdsWithin] with e (he : 0< e)
    --> e : ℝ;  he : 0 < e  ⊢ ∀ᵐ (a : Space), ‖1 / (‖a‖ ^ 2 + e) * f a ^ 2‖ ≤ 1 / ‖a‖ ^ 2 * f a ^ 2
    filter_upwards [ae] with x hx
    --> x : Space;  hx : x ≠ 0  ⊢ ‖1 / (‖x‖ ^ 2 + e) * f x ^ 2‖ ≤ 1 / ‖x‖ ^ 2 * f x ^ 2
    rw [norm_of_nonneg (by positivity)]; gcongr; /-> ⊢ ‖x‖ ^ 2 ≤ ‖x‖ ^ 2 + e -/ linarith
  --> ⊢ ∀ᵐ (a : Space), Filter.Tendsto (fun n => 1 / (‖a‖ ^ 2 + n) * f a ^ 2) (nhdsWithin 0 (Set.Ioi 0)) (nhds (1 / ‖a‖ ^ 2 * f a ^ 2))
  · filter_upwards [ae] with x hx
    --> x : Space;  hx : x ≠ 0
    --> ⊢ Filter.Tendsto (fun n => 1 / (‖x‖ ^ 2 + n) * f x ^ 2) (nhdsWithin 0 (Set.Ioi 0)) (nhds (1 / ‖x‖ ^ 2 * f x ^ 2))
    have : ContinuousAt (fun e => 1/(‖x‖^2+e)*f x^2) 0 := by fun_prop (disch := simpa)
    simpa using this.tendsto.mono_left nhdsWithin_le_nhds
  --> ⊢ ∀ᶠ (c : ℝ) in nhdsWithin 0 (Set.Ioi 0), ∫ (a : Space), 1 / (‖a‖ ^ 2 + c) * f a ^ 2 ≤ 4 * ∫ (x : Space), gs f x
  filter_upwards [self_mem_nhdsWithin] with e (he : 0< e)
  --> e : ℝ;  he : 0 < e  ⊢ ∫ (a : Space), 1 / (‖a‖ ^ 2 + e) * f a ^ 2 ≤ 4 * ∫ (x : Space), gs f x
  have p (x : Space) : 0<‖x‖^2+e := by positivity
  have cb : ContDiff ℝ 1 fun x : Space => (‖x‖^2+e)⁻¹ := ((contDiff_norm_sq ℝ).add contDiff_const).inv fun x => (p x).ne'
  have cx (j) : ContDiff ℝ 1 fun x : Space => x j := by fun_prop
  have t (j) : Tf fun x => (‖x‖^2+e)⁻¹*(x j*(f x*f x)) := ⟨cb.mul ((cx j).mul (h.1.mul h.1)),h.2.mul_left.mul_left.mul_left⟩
  simpa using (HI.o (h.w cb.continuous)).le (((HI.o h.g).m 4).a ((HI.s univ fun k => (t k).d0 k).m 2)) fun x => by
    --> x : Space
    --> ⊢ (‖x‖ ^ 2 + e)⁻¹ * f x ^ 2 ≤ 4 * gs f x + 2 * ∑ i, Dk i (fun x => (‖x‖ ^ 2 + e)⁻¹ * (x.ofLp i * (f x * f x))) x
    simp only [Dkm cb ((cx _).mul (h.1.mul h.1)),Dkm (cx _) (h.1.mul h.1),Dkm h.1 h.1,Dkx,Dkr (((hasDerivAt_id' (‖x‖^2)).add_const e).fun_inv (p x).ne'),gs,Fin.sum_univ_three,if_true,div_eq_mul_inv,← inv_pow]
    have a := inv_mul_cancel₀ (p x).ne'
    --> a : (‖x‖ ^ 2 + e)⁻¹ * (‖x‖ ^ 2 + e) = 1  ⊢ (long)
    generalize (‖x‖^2+e)⁻¹=s at *
    --> s : ℝ;  a : s * (‖x‖ ^ 2 + e) = 1  ⊢ (long)
    rw [nsq,Fin.sum_univ_three] at a
    --> a : s * (x.ofLp 0 ^ 2 + x.ofLp 1 ^ 2 + x.ofLp 2 ^ 2 + e) = 1  ⊢ (long)
    have q (k) := sq_nonneg (2*Dk k f x+s*x k*f x)
    --> q : ∀ (k : Fin 3), 0 ≤ (2 * Dk k f x + s * x.ofLp k * f x) ^ 2  ⊢ (long)
    linear_combination q 0+q 1+q 2+5*s*f x^2*a+5*mul_nonneg he.le (sq_nonneg (s*f x))
lemma hardy {f} (h : Tf f) (A : Space) : ∃ v, HI (fun x => 1/‖x-A‖^2*f x^2) v ∧ v ≤ 4*∫ x, gs f x := by
  obtain ⟨v,a,b⟩ := hardy0 (h.sh A)
  --> v : ℝ;  a : HI (fun x => 1 / ‖x‖ ^ 2 * f (x + A) ^ 2) v
  --> b : v ≤ 4 * ∫ (x : Space), gs (fun x => f (x + A)) x
  refine ⟨v,⟨by simpa using a.1.comp_sub_right A,by rw [← a.2,← integral_add_right_eq_self _ A]; simp⟩,?_⟩
  --> ⊢ v ≤ 4 * ∫ (x : Space), gs f x
  rw [← integral_add_right_eq_self _ A]
  --> ⊢ v ≤ 4 * ∫ (x : Space), gs f (x + A) ∂volume
  simpa only [gs,Dk,fderiv_comp_add_right] using b
section
open Function
variable {n : ℕ}
abbrev Cf (n : ℕ) := Fin n → Space
lemma spl (i : Fin (n+1)) (F : Cf (n+1) → ℝ) (v) : HI F v ↔ HI (fun z : Space×Cf n => F (i.insertNth z.1 z.2)) v := by
  have m := (volume_preserving_piFinSuccAbove (fun _ => Space) i).symm
  --> m : MeasurePreserving (⇑(MeasurableEquiv.piFinSuccAbove (fun x => Space) i).symm) volume volume
  rw [HI,← m.integral_comp' F,← m.integrable_comp_emb (MeasurableEquiv.measurableEmbedding _)]; /-> ⊢ Integrable (F ∘ ⇑(MeasurableEquiv.piFinSuccAbove (fun x => Space) i).symm) volume ∧ ∫ (x : Space × (Fin n → Space)), F ((MeasurableEquiv.piFinSuccAbove (fun x => Space) i).symm x) ∂volume = v ↔ … -/ rfl
lemma slice (i : Fin (n+1)) {F : Cf (n+1) → ℝ} {v} (h : HI F v) : v=∫ z : Cf n, ∫ y, F (update (i.insertNth 0 z : Cf (n+1)) i y) := by
  have := (spl i F v).1 h
  --> this : HI (fun z => F (i.insertNth z.1 z.2)) v
  simp only [Fin.update_insertNth]
  --> ⊢ v = ∫ (z : Cf n) (y : Space), F (i.insertNth y z)
  exact this.2.symm.trans (integral_prod_symm _ this.1)
lemma slice0 (i : Fin (n+1)) {F : Cf (n+1) → ℝ} {v} (h : HI F v) (z : ∀ x, ∫ y, F (update x i y)=0) : v=0 := by rw [slice i h]; /-> ⊢ ∫ (z : Cf n) (y : Space), F (update (i.insertNth 0 z) i y) = 0 -/ simp only [z,integral_zero]
lemma csR {E} [NormedAddCommGroup E] {f : E → ℝ} (h : HasCompactSupport f) : ∃ R, ∀ x, R<‖x‖ → f x=0 := by
  obtain ⟨R,r⟩ := h.isBounded.exists_norm_le
  exact ⟨R,fun x hx => image_eq_zero_of_notMem_tsupport fun m => (r x m).not_gt hx⟩
lemma sing (i : Fin (n+1)) {F : Cf (n+1) → ℝ} (c : Continuous F) (s : HasCompactSupport F) (A : Cf n → Space) (cA : Continuous A) {k} (hk : k<3) : Integrable fun x => 1/‖x i-A (i.removeNth x)‖^k*F x := by
  refine ((spl i _ _).2 (.o ?_)).1
  --> ⊢ Integrable (fun z => 1 / ‖i.insertNth z.1 z.2 i - A (i.removeNth (i.insertNth z.1 z.2))‖ ^ k * F (i.insertNth z.1 z.2)) volume
  simp only [Fin.insertNth_apply_same,Fin.removeNth_insertNth]
  --> ⊢ Integrable (fun z => 1 / ‖z.1 - A z.2‖ ^ k * F (i.insertNth z.1 z.2)) volume
  obtain ⟨C,hC⟩ := s.exists_bound_of_continuous c
  --> C : ℝ;  hC : ∀ (x : Cf (n + 1)), ‖F x‖ ≤ C
  have cr : Continuous fun x : Cf (n+1) => i.removeNth x := by unfold Fin.removeNth; /-> ⊢ Continuous fun x i_1 => x (i.succAbove i_1) -/ fun_prop
  have k1 := s.image (show Continuous fun x : Cf (n+1) => x i-A (i.removeNth x) by fun_prop)
  --> k1 : IsCompact ((fun x => x i - A (i.removeNth x)) '' tsupport F)
  have k2 := s.image cr
  --> k2 : IsCompact ((fun x => i.removeNth x) '' tsupport F)
  have a := ((continuous_const (y:=C)).continuousOn.integrableOn_compact (μ:=volume) k2).integrable_indicator k2.measurableSet
  --> a : Integrable (((fun x => i.removeNth x) '' tsupport F).indicator fun x => C) volume
  have b := ((locI hk).integrableOn_isCompact k1).integrable_indicator k1.measurableSet
  --> b : Integrable (((fun x => x i - A (i.removeNth x)) '' tsupport F).indicator fun x => 1 / ‖x‖ ^ k) volume
  have m := (MeasurePreserving.id (volume : Measure (Cf n))).skew_product (g:=fun z (y : Space) => y-A z) (by fun_prop) (.of_forall fun z => (measurePreserving_sub_right volume (A z)).map_eq)
  --> m : MeasurePreserving (fun p => (id p.1, p.2 - A p.1)) (volume.prod volume) (volume.prod volume)
  refine (m.integrable_comp_of_integrable (a.mul_prod b)).swap.mono (Measurable.aestronglyMeasurable (.mul (by fun_prop) (Continuous.measurable (by fun_prop)))) (.of_forall fun z => ?_)
  --> z : Space × Cf n
  --> ⊢ ‖…‖ ≤ ‖(((fun z => ((fun x => i.removeNth x) '' tsupport F).indicator (fun x => C) z.1 * ((fun x => x i - A (i.removeNth x)) '' tsupport F).indicator (fun x => 1 / ‖x‖ ^ k) z.2) ∘ fun p => (id p.1, p.2 - A p.1)) ∘ Prod.swap) z‖
  by_cases h : F (i.insertNth z.1 z.2)=0
  --> h : F (i.insertNth z.1 z.2) = 0
  · rw [h,mul_zero,norm_zero]; /-> ⊢ 0 ≤ ‖(((fun z => ((fun x => i.removeNth x) '' tsupport F).indicator (fun x => C) z.1 * ((fun x => x i - A (i.removeNth x)) '' tsupport F).indicator (fun x => 1 / ‖x‖ ^ k) z.2) ∘ fun p => (id p.1, p.2 - A p.1)) ∘ Prod.swap) z‖ -/ exact norm_nonneg _
  --> h : ¬F (i.insertNth z.1 z.2) = 0
  have h := subset_tsupport F h
  --> h : i.insertNth z.1 z.2 ∈ tsupport F
  dsimp only [Function.comp,Prod.swap,id]
  --> ⊢ … ≤ ‖… (fun x => C) z.2 * … (fun x => 1 / ‖x‖ ^ k) (z.1 - A z.2)‖
  rw [Set.indicator_of_mem,Set.indicator_of_mem,norm_mul,norm_mul,mul_comm]
  rotate_left; exact ⟨_,h,by simp⟩; /-> ⊢ z.2 ∈ (fun x => i.removeNth x) '' tsupport F -/ exact ⟨_,h,by simp⟩
  --> ⊢ ‖F (i.insertNth z.1 z.2)‖ * ‖1 / ‖z.1 - A z.2‖ ^ k‖ ≤ ‖C‖ * ‖1 / ‖z.1 - A z.2‖ ^ k‖
  gcongr; /-> ⊢ ‖F (i.insertNth z.1 z.2)‖ ≤ ‖C‖ -/ exact (hC _).trans (le_abs_self _)
lemma aene (i : Fin (n+1)) (A : Cf n → Space) (cA : Continuous A) : ∀ᵐ x : Cf (n+1), x i≠A (i.removeNth x) := by
  have : ∀ᵐ z : Cf n×Space ∂volume.prod volume, z.2≠A z.1 := (Measure.ae_prod_iff_ae_ae (isOpen_ne_fun (by fun_prop) (by fun_prop)).measurableSet).2 (.of_forall fun z => Measure.ae_ne volume (A z))
  exact (Measure.measurePreserving_swap.comp (volume_preserving_piFinSuccAbove (fun _ => Space) i)).quasiMeasurePreserving.ae this
lemma ballC (R : ℝ) : ∃ b : Space → ℝ, Continuous b ∧ HasCompactSupport b ∧ (∀ x, ‖x‖ ≤ R → b x=1) ∧ ∀ x, b x^2 ≤ 1 := by
  let b : ContDiffBump (0:Space) := ⟨|R|+1,|R|+2,by positivity,by linarith⟩
  exact ⟨b,b.continuous,b.hasCompactSupport,fun x h => b.one_of_mem_closedBall (by simp [b]; linarith [le_abs_self R]),fun x => pow_le_one₀ b.nonneg b.le_one⟩
lemma csU {ψ : Cf n → ℝ} (s : HasCompactSupport ψ) (x i) : HasCompactSupport fun y => ψ (update x i y) := s.comp_isClosedEmbedding (isClosedEmbedding_update x i)
lemma fermi {ψ : Cf 14 → ℝ} (c : Continuous ψ) (s : HasCompactSupport ψ) (P : Pauli 7 ψ) (N : HI (fun x => ψ x^2) 1) {a} (ha : L2 a) :
    ∃ (F : Fin 14 → Cf 14 → ℝ) (v : Fin 14 → ℝ), (∀ i, HI (F i) (v i)) ∧ ∑ i, v i ≤ 2*∫ x, a x^2 ∧ ∀ i x, HI (fun y => F i (update x i y)) ((∫ y, a y*ψ (update x i y))^2) := by
  obtain ⟨R,hR⟩ := csR s
  --> R : ℝ;  hR : ∀ (x : Cf 14), R < ‖x‖ → ψ x = 0
  have z (x : Cf 14) (i) (h : R<‖x i‖) := hR x (h.trans_le (norm_le_pi_norm x i))
  --> z : ∀ (x : Cf 14) (i : Fin 14), R < ‖x i‖ → ψ x = 0
  obtain ⟨b,cb,sb,e,le⟩ : ∃ b : Space → ℝ, Continuous b ∧ HasCompactSupport b ∧ (∀ x i y, a y*ψ (update x i y)=b y*ψ (update x i y)) ∧ ∫ x, b x^2 ≤ ∫ x, a x^2 := by
    obtain ⟨b,p,q,r,t⟩ := ballC R
    --> b : Space → ℝ;  p : Continuous b;  q : HasCompactSupport b;  r : ∀ (x : Space), ‖x‖ ≤ R → b x = 1
    --> t : ∀ (x : Space), b x ^ 2 ≤ 1
    refine ⟨fun x => b x*a x,p.mul ha.1,q.mul_right,fun x i y => ?_,integral_mono_of_nonneg (.of_forall fun _ => sq_nonneg _) ha.2.integrable_sq (.of_forall fun x => by simpa only [mul_pow] using mul_le_of_le_one_left (sq_nonneg (a x)) (t x))⟩
    --> x : Fin 14 → Space;  i : Fin 14;  y : Space
    --> ⊢ a y * ψ (update x i y) = (fun x => b x * a x) y * ψ (update x i y)
    rcases le_or_gt ‖y‖ R with h|h
    --> h : ‖y‖ ≤ R
    · simp [r y h]
    --> h : R < ‖y‖
    · simp [z (update x i y) i (by simpa)]
  simp only [e]
  --> ⊢ ∃ F v, (∀ (i : Fin 14), HI (F i) (v i)) ∧ … ∧ ∀ (i : Fin 14) (x : Fin 14 → Space), HI (fun y => F i (update x i y)) ((∫ (y : Space), b y * ψ (update x i y)) ^ 2)
  let g (i) (x : Cf 14) := ∫ y, b y*ψ (update x i y)
  have gu (i x y) : g i (update x i y)=g i x := by simp [g]
  have cg (i) : Continuous (g i) := continuousOn_univ.1 (continuousOn_integral_of_compact_support sb (Continuous.continuousOn (by fun_prop)) fun _ y _ h => by simp [image_eq_zero_of_notMem_tsupport h])
  let u (i) (x : Cf 14) := b (x i)*g i x
  have cu (i) : Continuous (u i) := by fun_prop
  obtain ⟨S,hS⟩ := csR sb
  --> S : ℝ;  hS : ∀ (x : Space), S < ‖x‖ → b x = 0
  have su (i) : HasCompactSupport (u i) := cs_ball (max R S) fun x hx => by
    --> i : Fin 14;  x : Cf 14;  hx : max R S < ‖x‖  ⊢ u i x = 0
    obtain ⟨j,hj⟩ : ∃ j, max R S<‖x j‖ := by contrapose! hx; /-> hx : ∀ (j : Fin 14), ‖x j‖ ≤ max R S  ⊢ ‖x‖ ≤ max R S -/ exact (pi_norm_le_iff_of_nonempty x).2 hx
    rw [max_lt_iff] at hj
    --> hj : R < ‖x j‖ ∧ S < ‖x j‖
    by_cases h : j=i
    --> h : j = i
    · simp [u,← h,hS _ hj.2]
    --> h : ¬j = i
    · simp [u,g,fun y => z (update x i y) j (by simpa [h] using hj.1)]
  have I (i) {f : Cf 14 → ℝ} (h : Continuous f) : HI (fun x => u i x*f x) _ := .o (((cu i).mul h).integrable_of_hasCompactSupport (su i).mul_right)
  --> I : ∀ (i : Fin 14) {f : Cf 14 → ℝ}, Continuous f → HI (fun x => u i x * f x) (∫ (x : Cf 14), u i x * f x)
  have sl (i x) {f : Cf 14 → ℝ} (h : Continuous f) : HI (fun y => u i (update x i y)*f (update x i y)) (g i x*∫ y, b y*f (update x i y)) :=
    ((HI.o (f:=fun y => b y*f (update x i y)) (Continuous.integrable_of_hasCompactSupport (by fun_prop) sb.mul_right)).m _).cf fun y => by simp only [u,gu,update_self]; /-> i : Fin 14;  x : Fin 14 → Space;  f : Cf 14 → ℝ;  h : Continuous f;  y : Space  ⊢ b y * g i x * f (update x i y) = g i x * (b y * f (update x i y)) -/ ring
  refine ⟨_,_,fun i => I i c,?_,fun i x => by rw [sq]; /-> i : Fin 14;  x : Fin 14 → Space  ⊢ HI (fun y => u i (update x i y) * ψ (update x i y)) (… * ∫ (y : Space), b y * ψ (update x i y)) -/ exact sl i x c⟩
  --> ⊢ ∑ i, ∫ (x : Cf 14), u i x * ψ x ≤ 2 * ∫ (x : Space), a x ^ 2
  set B := ∫ x, b x^2
  have B0 : 0 ≤ B := by positivity
  have dg (i) : ∫ x, u i x*u i x=B*∫ x, u i x*ψ x := sub_eq_zero.1 (slice0 i ((I i (cu i)).b ((I i c).m B)) fun x => by
    --> i : Fin 14;  x : Fin (13 + 1) → Space
    --> ⊢ ∫ (y : Space), u i (update x i y) * u i (update x i y) - B * (u i (update x i y) * ψ (update x i y)) = 0
    rw [((sl i x (cu i)).b ((sl i x c).m B)).2]
    --> ⊢ (g i x * ∫ (y : Space), b y * u i (update x i y)) - B * (g i x * ∫ (y : Space), b y * ψ (update x i y)) = 0
    simp only [u,gu,update_self,← mul_assoc (b _),integral_mul_const,← sq]; simp only [g,B]; /-> ⊢ (∫ (y : Space), b y * ψ (update x i y)) * ((∫ (a : Space), b a ^ 2) * …) - (∫ (a : Space), b a ^ 2) * ((∫ (y : Space), b y * ψ (update x i y)) * ∫ (y : Space), b y * ψ (update x i y)) = 0 -/ ring)
  have od (i j : Fin 14) (h : i≠j) (k : i.val<7 ↔ j.val<7) : ∫ x, u i x*u j x=0 := slice0 i (I i (cu j)) fun x => by
    --> i j : Fin 14;  h : i ≠ j;  k : ↑i < 7 ↔ ↑j < 7;  x : Fin (13 + 1) → Space
    --> ⊢ ∫ (y : Space), u i (update x i y) * u j (update x i y) = 0
    rw [(sl i x (cu j)).2]
    --> ⊢ g i x * ∫ (y : Space), b y * u j (update x i y) = 0
    simp only [u,update_of_ne h.symm,mul_left_comm (b _) (b (x j)),integral_const_mul]
    --> ⊢ g i x * (b (x j) * ∫ (a : Space), b a * g j (update x i a)) = 0
    suffices ∫ y, b y*g j (update x i y)=0 by simp [this]
    simp only [g,← integral_const_mul]
    --> ⊢ ∫ (y : Space) (a : Space), b y * (b a * ψ (update (update x i y) j a)) = 0
    have := integral_integral_swap (μ:=volume) (ν:=volume) (f:=fun y w => b y*(b w*ψ (update (update x i y) j w))) (Continuous.integrable_of_hasCompactSupport (by fun_prop) (cs_ball S fun p hp => by rcases lt_max_iff.1 hp with q|q <;> simp [uncurry,hS _ q]))
    --> this : ∫ (x_1 : Space) (y : Space), b x_1 * (b y * ψ (update (update x i x_1) j y)) = ∫ (y : Space) (x_1 : Space), b x_1 * (b y * ψ (update (update x i x_1) j y))
    have e (y w) : b y*(b w*ψ (update (update x i y) j w))= -(b w*(b y*ψ (update (update x i w) j y))) := by
      rw [show update (update x i y) j w=update (update x i w) j y∘Equiv.swap i j by funext l; simp only [comp,update_apply,Equiv.swap_apply_def]; grind,P i j h k]; /-> ⊢ b y * (b w * -ψ (update (update x i w) j y)) = -(b w * (b y * ψ (update (update x i w) j y))) -/ ring
    conv_rhs at this => enter [2,w,2,y]; rw [e]
    --> this : … = ∫ (w : Space) (y : Space), -(b w * (b y * ψ (update (update x i w) j y)))
    simp only [integral_neg] at this; /-> this : … = -∫ (x_1 : Space) (y : Space), b x_1 * (b y * ψ (update (update x i x_1) j y)) -/ linarith
  have H (t : Finset (Fin 14)) (ht : ∀ i∈t, ∀ j∈t, (i.val<7 ↔ j.val<7)) : ∑ i∈t, ∫ x, u i x*ψ x ≤ B := by
    have := discrim_le_zero (a:=1) (b:=2*∑ i∈t, ∫ x, u i x*ψ x) (c:=B*∑ i∈t, ∫ x, u i x*ψ x) fun r => by
      --> r : ℝ
      --> ⊢ 0 ≤ 1 * (r * r) + (2 * ∑ i ∈ t, ∫ (x : Cf 14), u i x * ψ x) * r + B * ∑ i ∈ t, ∫ (x : Cf 14), u i x * ψ x
      have := (((N.m (r*r)).a ((HI.s t fun i => I i c).m (2*r))).a (.s t fun i => .s t fun j => I i (cu j))).p fun x => by
        --> x : Cf 14  ⊢ 0 ≤ r * r * ψ x ^ 2 + 2 * r * ∑ i ∈ t, u i x * ψ x + ∑ i ∈ t, ∑ i_1 ∈ t, u i x * u i_1 x
        simp only [← mul_sum,← sum_mul]; /-> ⊢ 0 ≤ r * r * ψ x ^ 2 + 2 * r * ((∑ i ∈ t, u i x) * ψ x) + (∑ i ∈ t, u i x) * ∑ i ∈ t, u i x -/ linarith [sq_nonneg (r*ψ x+∑ i∈t, u i x)]
      --> this : 0 ≤ (r * r * 1 + 2 * r * ∑ i ∈ t, ∫ (x : Cf 14), u i x * ψ x) + ∑ i ∈ t, ∑ i_1 ∈ t, ∫ (x : Cf 14), u i x * u i_1 x
      rw [sum_congr rfl fun i hi => (sum_eq_single_of_mem i hi fun j hj h => od i j h.symm (ht i hi j hj)).trans (dg i),← mul_sum] at this
      --> this : 0 ≤ (r * r * 1 + 2 * r * ∑ i ∈ t, ∫ (x : Cf 14), u i x * ψ x) + B * ∑ i ∈ t, ∫ (x : Cf 14), u i x * ψ x
      linarith
    --> this : discrim 1 (2 * ∑ i ∈ t, ∫ (x : Cf 14), u i x * ψ x) (B * ∑ i ∈ t, ∫ (x : Cf 14), u i x * ψ x) ≤ 0
    rw [discrim] at this; /-> this : (2 * ∑ i ∈ t, ∫ (x : Cf 14), u i x * ψ x) ^ 2 - 4 * 1 * (B * ∑ i ∈ t, ∫ (x : Cf 14), u i x * ψ x) ≤ 0 -/ nlinarith
  rw [← sum_filter_add_sum_filter_not univ fun i : Fin 14 => i.val<7]
  --> ⊢ (∑ x with ↑x < 7, ∫ (x_1 : Cf 14), u x x_1 * ψ x_1) + ∑ x with ¬↑x < 7, ∫ (x_1 : Cf 14), u x x_1 * ψ x_1 ≤ 2 * ∫ (x : Space), a x ^ 2
  linarith [H {i | i.val<7} (by decide),H {i | ¬i.val<7} (by decide)]
def DD (ψ : Cf n → ℝ) (i : Fin n) (k : Fin 3) (x : Cf n) := fderiv ℝ ψ x (Pi.single i (ek k))
lemma DDu {ψ : Cf n → ℝ} (h : ContDiff ℝ 1 ψ) (i k x y) : DD ψ i k (update x i y)=Dk k (fun y => ψ (update x i y)) y := by
  have : HasFDerivAt (fun y => ψ (update x i y)) _ y := (dif h _).hasFDerivAt.comp y (hasFDerivAt_update x y)
  --> this : HasFDerivAt (fun y => ψ (update x i y)) (fderiv ℝ ψ (update x i y) ∘SL ContinuousLinearMap.pi (Pi.single i (ContinuousLinearMap.id ℝ Space))) y
  rw [Dk,this.fderiv,DD,ContinuousLinearMap.comp_apply]; congr 1; funext j
  --> j : Fin n
  --> ⊢ Pi.single i (ek k) j = (ContinuousLinearMap.pi (Pi.single i (ContinuousLinearMap.id ℝ Space))) (ek k) j
  by_cases e : j=i <;> simp [e]
lemma kine (ψ : Cf n → ℝ) (x) : kinetic (fun _ => 1) ψ x=1/2*∑ i, ∑ k, DD ψ i k x^2 := by simp only [kinetic,DD,← sum_div]; /-> ⊢ (∑ i, ∑ i_1, (fderiv ℝ ψ x) (Pi.single i (EuclideanSpace.single i_1 1)) ^ 2) / (2 * 1) = 1 / 2 * ∑ i, ∑ k, (fderiv ℝ ψ x) (Pi.single i (ek k)) ^ 2 -/ ring
def Ps (p : Space) (A : ℕ) : Space := if A=0 then !₂[0,0,-1.24] else if A=1 then !₂[0,0,1.86] else p
def Zc (A : ℕ) : ℝ := if A=0 then 6 else 4
abbrev Mol (p : Space) := molecule 14 7 ((4,p)::nuclei)
lemma pote (p x) : (Mol p).potential x=1/2*∑ i, ∑ j, 1/‖x i-x j‖-∑ i, ∑ A∈range 3, Zc A*(1/‖x i-Ps p A‖)+∑ A∈range 3, ∑ B∈range A, Zc A*Zc B/‖Ps p A-Ps p B‖ := by
  simp only [molecule,coulomb,sum_sub_distrib]; congr 1; congr 1
  --> ⊢ ∑ x_1, ∑ j < x_1, 1 / ‖x x_1 - x j‖ = 1 / 2 * ∑ i, ∑ j, 1 / ‖x i - x j‖
  · have e (i j : Fin 14) : 1/‖x i-x j‖=(if j< i then 1/‖x i-x j‖ else 0)+if i< j then 1/‖x j-x i‖ else 0 := by
      rcases lt_trichotomy i j with h|h|h
      --> h : i < j
      · simp [h,h.not_gt,norm_sub_rev]
      --> h : i = j
      · simp [h]
      --> h : j < i
      · simp [h,h.not_gt]
    conv_rhs => enter [2,2,i,2,j]; rw [e]
    --> ⊢ ∑ x_1, ∑ j < x_1, 1 / ‖x x_1 - x j‖ = 1 / 2 * ∑ i, ∑ j, ((if j < i then 1 / ‖x i - x j‖ else 0) + if i < j then 1 / ‖x j - x i‖ else 0)
    simp only [sum_add_distrib]; rw [sum_comm (f:=fun i j : Fin 14 => if i< j then _ else _)]
    --> ⊢ ∑ x_1, ∑ j < x_1, 1 / ‖x x_1 - x j‖ = 1 / 2 * ((∑ x_1, ∑ x_2, if x_2 < x_1 then 1 / ‖x x_1 - x x_2‖ else 0) + ∑ y, ∑ x_1, if x_1 < y then 1 / ‖x y - x x_1‖ else 0)
    simp only [← sum_filter,filter_gt_eq_Iio]; /-> ⊢ ∑ x_1, ∑ j < x_1, 1 / ‖x x_1 - x j‖ = 1 / 2 * (∑ x_1, ∑ j < x_1, 1 / ‖x x_1 - x j‖ + ∑ x_1, ∑ j < x_1, 1 / ‖x x_1 - x j‖) -/ ring
  --> ⊢ ∑ x_1, (List.map (fun n => n.1 / ‖x x_1 - n.2‖) ((4, p) :: nuclei)).sum = …
  · congr! 1; simp [nuclei,sum_range_succ,Zc,Ps]; /-> x✝ : Fin 14;  a✝ : x✝ ∈ univ  ⊢ 4 / ‖x x✝ - p‖ + (6 / ‖x x✝ - !₂[0, 0, -1.24]‖ + 4 / ‖x x✝ - !₂[0, 0, 1.86]‖) = 6 * ‖x x✝ - !₂[0, 0, -1.24]‖⁻¹ + 4 * ‖x x✝ - !₂[0, 0, 1.86]‖⁻¹ + 4 * ‖x x✝ - p‖⁻¹ -/ ring
  --> ⊢ nuclearRepulsion ((4, p) :: nuclei) = ∑ A ∈ range 3, ∑ B ∈ range A, Zc A * Zc B / ‖Ps p A - Ps p B‖
  · simp [nuclearRepulsion,nuclei,sum_range_succ,Zc,Ps,norm_sub_rev !₂[0,0,(1.86:ℝ)]]; /-> ⊢ 4 * 6 / ‖p - !₂[0, 0, -1.24]‖ + 4 * 4 / ‖p - !₂[0, 0, 1.86]‖ + 6 * 4 / ‖!₂[0, 0, -1.24] - !₂[0, 0, 1.86]‖ = 4 * 6 / ‖!₂[0, 0, -1.24] - !₂[0, 0, 1.86]‖ + (4 * 6 / ‖p - !₂[0, 0, -1.24]‖ + 4 * 4 / ‖p - !₂[0, 0, 1.86]‖) -/ ring
lemma lower (p : Space) {W : Space → ℝ} {t γ C : ℝ} (hγ : 0 ≤ γ) (cW : Continuous W) (B : Bd (1-24*γ) W t)
    (h : ∀ x : Cf 14, (∀ i j, i≠j → x i≠x j) → (∀ i A, x i≠Ps p A) → C-∑ i, (W (x i)+γ*∑ A∈range 3, 1/‖x i-Ps p A‖^2) ≤ (Mol p).potential x) (ψ) (S : (Mol p).IsState ψ) : C-2*t ≤ (Mol p).energy ψ := by
  obtain ⟨d,s,P,N⟩ := S
  --> d : ContDiff ℝ (↑⊤) ψ;  s : HasCompactSupport ψ;  P : (Mol p).Allowed ψ
  --> N : ∫ (x : Fin 14 → Space), ψ x ^ 2 = 1
  have d : ContDiff ℝ 1 ψ := d.of_le (by simp)
  have c := d.continuous
  --> c : Continuous ψ
  have s2 {f : Cf 14 → ℝ} (s : HasCompactSupport f) : HasCompactSupport fun x => f x^2 := s.comp_left (g:=(·^2)) (by simp)
  have c2 : Continuous fun x => ψ x^2 := by fun_prop
  have N : HI (fun x => ψ x^2) 1 := ⟨c2.integrable_of_hasCompactSupport (s2 s),N⟩
  have iD (i k) : Integrable fun x => DD ψ i k x^2 := (((d.continuous_fderiv one_ne_zero).clm_apply continuous_const).pow 2).integrable_of_hasCompactSupport (s2 (s.fderiv_apply ℝ _))
  have iA (i : Fin 14) (A : Space) (k) (hk : k<3) := HI.o (sing i c2 (s2 s) (fun _ => A) continuous_const hk)
  --> iA : ∀ (i : Fin 14) (A : Space), ∀ k < 3, HI (fun x => 1 / ‖x i - A‖ ^ k * ψ x ^ 2) (∫ (x : Fin (13 + 1) → Space), 1 / ‖x i - A‖ ^ k * ψ x ^ 2)
  have iE (i j) : Integrable fun x : Cf 14 => 1/‖x i-x j‖*ψ x^2 := by
    induction j using i.succAboveCases with
    --> ⊢ Integrable (fun x => 1 / ‖x i - x i‖ * ψ x ^ 2) volume
    | x => simp
    --> j : Fin 13  ⊢ Integrable (fun x => 1 / ‖x i - x (i.succAbove j)‖ * ψ x ^ 2) volume
    | p j => simpa [Fin.removeNth] using sing i c2 (s2 s) (fun z => z j) (by fun_prop) (k:=1) (by simp)
  have iV : Integrable fun x => (Mol p).potential x*ψ x^2 := (((((HI.s univ fun i => .s univ fun j => .o (iE i j)).m (1/2)).b (.s univ fun i => .s (range 3) fun A => (iA i (Ps p A) 1 (by simp)).m (Zc A))).a (N.m (∑ A∈range 3, ∑ B∈range A, Zc A*Zc B/‖Ps p A-Ps p B‖))).cf fun x => by simp only [pote,pow_one,← mul_assoc,← sum_mul]; ring).1
  have iW (i : Fin 14) : HI (fun x : Cf 14 => W (x i)*ψ x^2) _ := .o (Continuous.integrable_of_hasCompactSupport (by fun_prop) (s2 s).mul_left)
  --> iW : ∀ (i : Fin 14), HI (fun x => W (x i) * ψ x ^ 2) (∫ (x : Cf 14), W (x i) * ψ x ^ 2)
  obtain ⟨ι,_,a,la,ta,ha⟩ := B
  --> ι : Type;  w✝ : Fintype ι;  a : ι → Space → ℝ;  la : ∀ (i : ι), L2 (a i)
  --> ta : ∑ i, ∫ (x : Space), a i x ^ 2 ≤ t
  --> ha : ∀ (f : Space → ℝ), Tf f → (fun f => ∫ (x : Space), W x * f x ^ 2 - (1 - 24 * γ) / 2 * gs f x) f ≤ ∑ i, (∫ (x : Space), a i x * f x) ^ 2
  choose F v f1 f2 f3 using fun j => fermi c s P N (la j)
  --> F : ι → Fin 14 → Cf 14 → ℝ;  v : ι → Fin 14 → ℝ;  f1 : ∀ (j : ι) (i : Fin 14), HI (F j i) (v j i)
  --> f2 : ∀ (j : ι), ∑ i, v j i ≤ 2 * ∫ (x : Space), a j x ^ 2
  --> f3 : ∀ (j : ι) (i : Fin 14) (x : Fin 14 → Space), HI (fun y => F j i (update x i y)) ((∫ (y : Space), a j y * ψ (update x i y)) ^ 2)
  have iT (i) := HI.s univ fun k => .o (iD i k)
  --> iT : ∀ (i : Fin 14), HI (fun x => ∑ i_1, DD ψ i i_1 x ^ 2) (∑ i_1, ∫ (x : Cf 14), DD ψ i i_1 x ^ 2)
  have iU (i) := (iW i).a ((HI.s (range 3) fun A => iA i (Ps p A) 2 (by simp)).m γ)
  --> iU : ∀ (i : Fin 14), HI (fun x => W (x i) * ψ x ^ 2 + γ * ∑ i_1 ∈ range 3, 1 / ‖x i - Ps p i_1‖ ^ 2 * ψ x ^ 2) ((∫ (x : Cf 14), W (x i) * ψ x ^ 2) + γ * ∑ i_1 ∈ range 3, ∫ (x : Fin (13 + 1) → Space), 1 / ‖x i - Ps p i_1‖ ^ 2 * ψ x ^ 2)
  have one (i : Fin 14) := (slice i ((((iT i).m (1/2)).b (iU i)).a (.s univ fun j => f1 j i))).ge.trans' (integral_nonneg fun z => by
    --> i : Fin 14;  z : Cf 13
    --> ⊢ 0 z ≤ ∫ (y : Space), 1 / 2 * ∑ i_1, DD ψ i i_1 (update (i.insertNth 0 z) i y) ^ 2 - (W (update (i.insertNth 0 z) i y i) * ψ (update (i.insertNth 0 z) i y) ^ 2 + γ * ∑ i_1 ∈ range 3, 1 / ‖update (i.insertNth 0 z) i y i - Ps p i_1‖ ^ 2 * ψ (update (i.insertNth 0 z) i y) ^ 2) + ∑ i_1, F i_1 i (update (i.insertNth 0 z) i y)
    generalize (i.insertNth 0 z : Cf 14)=x
    --> x : Fin (13 + 1) → Space
    --> ⊢ 0 z ≤ ∫ (y : Space), 1 / 2 * ∑ i_1, DD ψ i i_1 (update x i y) ^ 2 - (W (update x i y i) * ψ (update x i y) ^ 2 + γ * ∑ i_1 ∈ range 3, 1 / ‖update x i y i - Ps p i_1‖ ^ 2 * ψ (update x i y) ^ 2) + ∑ i_1, F i_1 i (update x i y)
    have T : Tf fun y => ψ (update x i y) := ⟨d.comp (contDiff_update _ x i),csU s x i⟩
    choose u u1 u2 using fun A => hardy T (Ps p A)
    --> u : ℕ → ℝ;  u1 : ∀ (A : ℕ), HI (fun x_1 => 1 / ‖x_1 - Ps p A‖ ^ 2 * ψ (update x i x_1) ^ 2) (u A)
    --> u2 : ∀ (A : ℕ), u A ≤ 4 * ∫ (x_1 : Space), gs (fun y => ψ (update x i y)) x_1
    refine le_of_le_of_eq ?_ ((((((HI.o T.g).m (12*γ)).b (.o (T.q cW (1-24*γ)))).b ((HI.s (range 3) u1).m γ)).a (.s univ fun j => f3 j i x)).cf fun y => ?_).2.symm
    --> ⊢ 0 z ≤ ((12 * γ * ∫ (x_1 : Space), gs (fun y => ψ (update x i y)) x_1) - ∫ (x_1 : Space), W x_1 * ψ (update x i x_1) ^ 2 - (1 - 24 * γ) / 2 * gs (fun y => ψ (update x i y)) x_1) - γ * ∑ i ∈ range 3, u i + ∑ i_1, (∫ (y : Space), a i_1 y * ψ (update x i y)) ^ 2
    · have := ha _ T
      --> this : ((fun f => ∫ (x : Space), W x * f x ^ 2 - (1 - 24 * γ) / 2 * gs f x) fun y => ψ (update x i y)) ≤ ∑ i_1, (∫ (x_1 : Space), a i_1 x_1 * ψ (update x i x_1)) ^ 2
      simp only [sum_range_succ,sum_range_zero,Pi.zero_apply] at this ⊢
      --> this : ∫ (x_1 : Space), W x_1 * ψ (update x i x_1) ^ 2 - (1 - 24 * γ) / 2 * gs (fun y => ψ (update x i y)) x_1 ≤ …
      --> ⊢ 0 ≤ … - γ * (0 + u 0 + u 1 + u 2) + …
      linear_combination this+γ*(u2 0+u2 1+u2 2)
    --> y : Space
    --> ⊢ … = 12 * γ * gs (fun y => ψ (update x i y)) y - (W y * ψ (update x i y) ^ 2 - (1 - 24 * γ) / 2 * gs (fun y => ψ (update x i y)) y) - γ * ∑ i_1 ∈ range 3, 1 / ‖y - Ps p i_1‖ ^ 2 * ψ (update x i y) ^ 2 + ∑ i_1, F i_1 i (update x i y)
    · simp only [DDu d,update_self,gs]; /-> ⊢ 1 / 2 * ∑ x_1, Dk x_1 (fun y => ψ (update x i y)) y ^ 2 - (W y * ψ (update x i y) ^ 2 + γ * ∑ x_1 ∈ range 3, 1 / ‖y - Ps p x_1‖ ^ 2 * ψ (update x i y) ^ 2) + ∑ i_1, F i_1 i (update x i y) = 12 * γ * ∑ x_1, Dk x_1 (fun y => ψ (update x i y)) y ^ 2 - (W y * ψ (update x i y) ^ 2 - (1 - 24 * γ) / 2 * ∑ x_1, Dk x_1 (fun y => ψ (update x i y)) y ^ 2) - … + ∑ i_1, F i_1 i (update x i y) -/ ring)
  --> one : ∀ (i : Fin 14), 0 ≤ (1 / 2 * ∑ i_1, ∫ (x : Cf 14), DD ψ i i_1 x ^ 2) - ((∫ (x : Cf 14), W (x i) * ψ x ^ 2) + γ * ∑ i_1 ∈ range 3, ∫ (x : Fin (13 + 1) → Space), 1 / ‖x i - Ps p i_1‖ ^ 2 * ψ x ^ 2) + ∑ i_1, v i_1 i
  have V := (N.m C).b (.s univ iU)
  --> V : HI (fun x => C * ψ x ^ 2 - ∑ i, (W (x i) * ψ x ^ 2 + γ * ∑ i_1 ∈ range 3, 1 / ‖x i - Ps p i_1‖ ^ 2 * ψ x ^ 2)) (C * 1 - ∑ i, ((∫ (x : Cf 14), W (x i) * ψ x ^ 2) + γ * ∑ i_1 ∈ range 3, ∫ (x : Fin (13 + 1) → Space), 1 / ‖x i - Ps p i_1‖ ^ 2 * ψ x ^ 2))
  have le := V.2.ge.trans (integral_mono_ae V.1 iV (by
    --> ⊢ (fun x => C * ψ x ^ 2 - ∑ i, (W (x i) * ψ x ^ 2 + γ * ∑ i_1 ∈ range 3, 1 / ‖x i - Ps p i_1‖ ^ 2 * ψ x ^ 2)) ≤ᵐ[volume] fun x => (Mol p).potential x * ψ x ^ 2
    filter_upwards [ae_all_iff.2 fun i : Fin 14 => ae_all_iff.2 fun j => aene i (fun z => z j) (by fun_prop),ae_all_iff.2 fun i : Fin 14 => ae_all_iff.2 fun A => aene i (fun _ => Ps p A) (by fun_prop)] with x a b
    --> la : ∀ (i : ι), L2 (a✝ i);  ta : ∑ i, ∫ (x : Space), a✝ i x ^ 2 ≤ t
    --> ha : ∀ (f : Space → ℝ), Tf f → … ≤ ∑ i, (∫ (x : Space), a✝ i x * f x) ^ 2
    --> f2 : ∀ (j : ι), ∑ i, v j i ≤ 2 * ∫ (x : Space), a✝ j x ^ 2
    --> f3 : ∀ (j : ι) (i : Fin 14) (x : Fin 14 → Space), HI (fun y => F j i (update x i y)) ((∫ (y : Space), a✝ j y * ψ (update x i y)) ^ 2)
    --> x : Fin 14 → Space;  a : ∀ (i : Fin 14) (i_1 : Fin 13), x i ≠ i.removeNth x i_1
    --> b : ∀ (i : Fin 14) (i_1 : ℕ), x i ≠ Ps p i_1  ⊢ … ≤ (Mol p).potential x * ψ x ^ 2
    refine le_trans (le_of_eq ?_) (mul_le_mul_of_nonneg_right (h x (fun i j e => by obtain ⟨j,rfl⟩ := Fin.exists_succAbove_eq e.symm; exact a i j) b) (sq_nonneg _))
    --> ⊢ … = (C - ∑ i, (W (x i) + γ * ∑ A ∈ range 3, 1 / ‖x i - Ps p A‖ ^ 2)) * ψ x ^ 2
    simp only [sum_add_distrib,← mul_sum,← sum_mul]; /-> ⊢ C * ψ x ^ 2 - ((∑ i, W (x i)) * ψ x ^ 2 + γ * ((∑ i, ∑ i_1 ∈ range 3, 1 / ‖x i - Ps p i_1‖ ^ 2) * ψ x ^ 2)) = (C - (∑ i, W (x i) + γ * ∑ i, …)) * ψ x ^ 2 -/ ring))
  --> le : C * 1 - ∑ i, ((∫ (x : Cf 14), W (x i) * ψ x ^ 2) + γ * ∑ i_1 ∈ range 3, ∫ (x : Fin (13 + 1) → Space), 1 / ‖x i - Ps p i_1‖ ^ 2 * ψ x ^ 2) ≤ ∫ (x : Fin 14 → Space), (Mol p).potential x * ψ x ^ 2
  have E : (Mol p).energy ψ=_ := ((((HI.s univ iT).m (1/2)).a (.o iV)).cf fun x => by rw [← kine]; rfl).2
  --> E : (Mol p).energy ψ = (1 / 2 * ∑ i, ∑ i_1, ∫ (x : Cf 14), DD ψ i i_1 x ^ 2) + ∫ (x : Cf 14), (Mol p).potential x * ψ x ^ 2
  have o := sum_nonneg (s:=univ) fun i _ => one i
  --> o : 0 ≤ ∑ i, ((1 / 2 * ∑ i_1, ∫ (x : Cf 14), DD ψ i i_1 x ^ 2) - ((∫ (x : Cf 14), W (x i) * ψ x ^ 2) + γ * ∑ i_1 ∈ range 3, ∫ (x : Fin (13 + 1) → Space), 1 / ‖x i - Ps p i_1‖ ^ 2 * ψ x ^ 2) + ∑ i_1, v i_1 i)
  rw [sum_add_distrib,sum_sub_distrib,← mul_sum,sum_comm (f:=fun i j => v j i)] at o
  --> o : 0 ≤ (1 / 2 * ∑ i, …) - ∑ x, ((∫ (x_1 : Cf 14), W (x_1 x) * ψ x_1 ^ 2) + γ * ∑ i ∈ range 3, ∫ (x_1 : Fin (13 + 1) → Space), 1 / ‖x_1 x - Ps p i‖ ^ 2 * ψ x_1 ^ 2) + ∑ y, ∑ x, v y x
  have := sum_le_sum (s:=univ) fun j _ => f2 j
  --> this : ∑ i, ∑ i_1, v i i_1 ≤ ∑ i, 2 * ∫ (x : Space), a i x ^ 2
  rw [← mul_sum] at this
  --> this : ∑ i, ∑ i_1, v i i_1 ≤ 2 * ∑ i, ∫ (x : Space), a i x ^ 2
  linarith
end
end
section
section
open Function
lemma HI.pr {α β} [MeasureSpace α] [MeasureSpace β] [SFinite (volume : Measure α)] [SFinite (volume : Measure β)] {f : α → ℝ} {g : β → ℝ} {u v} (a : HI f u) (b : HI g v) : HI (fun z : α×β => f z.1*g z.2) (u*v) := ⟨a.1.mul_prod b.1,a.2 ▸ b.2 ▸ integral_prod_mul f g⟩
lemma HI.pi {n} {f : Fin n → Space → ℝ} {v : Fin n → ℝ} (h : ∀ i, HI (f i) (v i)) : HI (fun x : Cf n => ∏ i, f i (x i)) (∏ i, v i) := …  -- left out, as it's much like another proof
lemma HI.p1 {n} {f : Fin n → Space → ℝ} {v : Fin n → ℝ} (h : ∀ i, HI (f i) (v i)) (i : Fin (n+1)) {g : Space → ℝ} {u} (a : HI g u) : HI (fun x : Cf (n+1) => g (x i)*∏ k, f k (x (i.succAbove k))) (u*∏ k, v k) := by
  rw [spl i]; /-> ⊢ HI (fun z => g (i.insertNth z.1 z.2 i) * ∏ k, f k (i.insertNth z.1 z.2 (i.succAbove k))) (u * ∏ k, v k) -/ simpa using a.pr (.pi h)
lemma HI.p2 {n} {f : Fin n → Space → ℝ} {v : Fin n → ℝ} (h : ∀ i, HI (f i) (v i)) (i : Fin (n+2)) (j : Fin (n+1)) {g : Space×Space → ℝ} {u} (a : HI g u) : HI (fun x : Cf (n+2) => g (x i,x (i.succAbove j))*∏ k, f k (x (i.succAbove (j.succAbove k)))) (u*∏ k, v k) := by
  let e := ((MeasurableEquiv.refl Space).prodCongr (MeasurableEquiv.piFinSuccAbove (fun _ => Space) j)).trans MeasurableEquiv.prodAssoc.symm
  have m : MeasurePreserving e := (volume_preserving_prodAssoc.symm _).comp ((MeasurePreserving.id volume).prod (volume_preserving_piFinSuccAbove (fun _ => Space) j))
  have b := a.pr (.pi h)
  --> b : HI (fun z => g z.1 * ∏ i, f i (z.2 i)) (u * ∏ i, v i)
  rw [spl i]; simp only [Fin.insertNth_apply_same,Fin.insertNth_apply_succAbove]
  --> ⊢ HI (fun z => g (z.1, z.2 j) * ∏ x, f x (z.2 (j.succAbove x))) (u * ∏ k, v k)
  exact ⟨m.integrable_comp_of_integrable b.1,(m.integral_comp' _).trans b.2⟩
lemma cutoff (p : Space) {ψ : Cf 14 → ℝ} (d : ContDiff ℝ (⊤:ℕ∞) ψ) (P : Pauli 7 ψ) {N T V c : ℝ} (hN : HI (fun x => ψ x^2) N) (hT : HI (fun x => ∑ i, ∑ k, DD ψ i k x^2) T) (hV : HI (fun x => (Mol p).potential x*ψ x^2) V) (N0 : 0<N) (h : 1/2*T+V< c*N) : ∃ φ, (Mol p).IsState φ ∧ (Mol p).energy φ< c := by
  let b : ContDiffBump (0:ℝ) := ⟨1/2,1,by norm_num,by norm_num⟩
  let B (x : Cf 14) := b (∑ i, ‖x i‖^2)
  have dB : ContDiff ℝ (⊤:ℕ∞) B := b.contDiff.comp (.sum fun i _ => (contDiff_apply ℝ Space i).norm_sq ℝ)
  have sB : HasCompactSupport B := cs_ball 1 fun x hx => by
    --> x : Cf 14;  hx : 1 < ‖x‖  ⊢ B x = 0
    obtain ⟨j,hj⟩ : ∃ j, 1<‖x j‖ := by contrapose! hx; /-> hx : ∀ (j : Fin 14), ‖x j‖ ≤ 1  ⊢ ‖x‖ ≤ 1 -/ exact (pi_norm_le_iff_of_nonempty x).2 hx
    exact b.zero_of_le_dist (le_trans (by rw [sub_zero]; exact (one_le_pow₀ hj.le).trans (single_le_sum (fun i _ => sq_nonneg ‖x i‖) (mem_univ j))) (le_abs_self _))
  have B0 : B 0=1 := b.one_of_mem_closedBall (by simp [b])
  have B1 (x) : B x^2 ≤ 1 := pow_le_one₀ b.nonneg b.le_one
  have Bs (σ : Equiv.Perm (Fin 14)) (x) : B (x∘σ)=B x := congrArg b (σ.sum_comp univ (fun i => ‖x i‖^2) (by simp))
  clear_value B
  have cD {f : Cf 14 → ℝ} (d : ContDiff ℝ (⊤:ℕ∞) f) (i k) : Continuous (DD f i k) := (d.continuous_fderiv (by simp)).clm_apply continuous_const
  have c1 := d.continuous; have c2 := dB.continuous; have c3 := cD d; have c4 := cD dB
  --> c1 : Continuous ψ;  c2 : Continuous B;  c3 : ∀ (i : Fin 14) (k : Fin 3), Continuous (DD ψ i k)
  --> c4 : ∀ (i : Fin 14) (k : Fin 3), Continuous (DD B i k)
  choose C hC using fun i k => (show HasCompactSupport (DD B i k) from sB.fderiv_apply ℝ _).exists_bound_of_continuous (c4 i k)
  --> C : Fin 14 → Fin 3 → ℝ;  hC : ∀ (i : Fin 14) (k : Fin 3) (x : Cf 14), ‖DD B i k x‖ ≤ C i k
  have bd (t : ℝ) (x) (y : ℝ) : ‖B (t•x)^2*y‖ ≤ ‖y‖ := by rw [norm_mul,norm_of_nonneg (sq_nonneg _)]; /-> ⊢ B (t • x) ^ 2 * ‖y‖ ≤ ‖y‖ -/ exact mul_le_of_le_one_left (norm_nonneg _) (B1 _)
  have ms (t : ℝ) {F : Cf 14 → ℝ} (i : Integrable F) : AEStronglyMeasurable (fun x => B (t•x)^2*F x) volume := (Continuous.aestronglyMeasurable (by fun_prop)).mul i.1
  have ct {F : Cf 14 → ℝ} (i : Integrable F) : Continuous fun t : ℝ => ∫ x, B (t•x)^2*F x := continuous_of_dominated (ms · i) (fun t => .of_forall fun x => bd t x _) i.norm (.of_forall fun x => by fun_prop)
  let K (t : ℝ) (x) := ∑ i, ∑ k, (B (t•x)*DD ψ i k x+t*DD B i k (t•x)*ψ x)^2
  have iK := ((hT.m 2).a (hN.m (∑ i, ∑ k, 2*C i k^2))).1
  --> iK : Integrable (fun x => 2 * ∑ i, ∑ k, DD ψ i k x ^ 2 + (∑ i, ∑ k, 2 * C i k ^ 2) * ψ x ^ 2) volume
  have mK (t) : AEStronglyMeasurable (K t) volume := Continuous.aestronglyMeasurable (by fun_prop)
  have bK : ∀ᶠ t in nhds 0, ∀ᵐ x, ‖K t x‖ ≤ 2*∑ i, ∑ k, DD ψ i k x^2+(∑ i, ∑ k, 2*C i k^2)*ψ x^2 := by
    filter_upwards [Icc_mem_nhds (show (-1:ℝ)<0 by simp) one_pos] with t ht
    --> t : ℝ;  ht : t ∈ Set.Icc (-1) 1
    refine .of_forall fun x => ?_
    --> x : Cf 14
    rw [norm_of_nonneg (by positivity)]
    --> ⊢ K t x ≤ 2 * ∑ i, ∑ k, DD ψ i k x ^ 2 + (∑ i, ∑ k, 2 * C i k ^ 2) * ψ x ^ 2
    simp only [K,mul_sum,sum_mul,← sum_add_distrib]; gcongr with i _ k
    --> i : Fin 14;  a✝¹ : i ∈ univ;  k : Fin 3;  a✝ : k ∈ univ
    --> ⊢ (B (t • x) * DD ψ i k x + t * DD B i k (t • x) * ψ x) ^ 2 ≤ 2 * DD ψ i k x ^ 2 + 2 * C i k ^ 2 * ψ x ^ 2
    have a : t^2 ≤ 1 := by nlinarith [ht.1,ht.2]
    have e : DD B i k (t•x)^2 ≤ C i k^2 := sq_le_sq.2 ((hC _ _ _).trans (le_abs_self _))
    grw [add_sq_le,mul_pow,mul_pow,mul_pow,B1,a,e]; /-> ⊢ 2 * (1 * DD ψ i k x ^ 2 + 1 * C i k ^ 2 * ψ x ^ 2) ≤ 2 * DD ψ i k x ^ 2 + 2 * C i k ^ 2 * ψ x ^ 2 -/ linarith
  have cK := continuousAt_of_dominated (.of_forall mK) bK iK (.of_forall fun x => Continuous.continuousAt (by fun_prop))
  --> cK : ContinuousAt (fun x => ∫ (a : Cf 14), K x a ∂volume) 0
  have e1 := ((cK.const_mul (1/2)).add (ct hV.1).continuousAt).eventually_lt ((ct hN.1).continuousAt.const_mul c) (by simpa [K,B0,hT.2,hV.2,hN.2] using h)
  --> e1 : ∀ᶠ (x : ℝ) in nhds 0, ((fun x => 1 / 2 * ∫ (a : Cf 14), K x a ∂volume) + fun t => ∫ (x : Cf 14), B (t • x) ^ 2 * ((Mol p).potential x * ψ x ^ 2)) x < c * ∫ (x_1 : Cf 14), B (x • x_1) ^ 2 * ψ x_1 ^ 2
  have e2 := (continuousAt_const (x:=(0:ℝ)) (y:=(0:ℝ))).eventually_lt (ct hN.1).continuousAt (by simpa [B0,hN.2])
  --> e2 : ∀ᶠ (x : ℝ) in nhds 0, 0 < ∫ (x_1 : Cf 14), B (x • x_1) ^ 2 * ψ x_1 ^ 2
  obtain ⟨t,t0,a1,a2,a3⟩ := (e1.and (e2.and bK)).exists_gt
  --> t : ℝ;  t0 : 0 < t
  --> a1 : ((fun x => 1 / 2 * ∫ (a : Cf 14), K x a ∂volume) + fun t => ∫ (x : Cf 14), B (t • x) ^ 2 * ((Mol p).potential x * ψ x ^ 2)) t < c * ∫ (x : Cf 14), B (t • x) ^ 2 * ψ x ^ 2
  --> a2 : 0 < ∫ (x : Cf 14), B (t • x) ^ 2 * ψ x ^ 2
  --> a3 : ∀ᵐ (x : Cf 14), ‖K t x‖ ≤ 2 * ∑ i, ∑ k, DD ψ i k x ^ 2 + (∑ i, ∑ k, 2 * C i k ^ 2) * ψ x ^ 2
  set M := ∫ x, B (t•x)^2*ψ x^2
  obtain ⟨s,hs⟩ : ∃ s : ℝ, s^2=M⁻¹ := ⟨_,sq_sqrt (by positivity)⟩
  refine ⟨fun x => s*(B (t•x)*ψ x),⟨contDiff_const.mul ((dB.comp (by fun_prop)).mul d),(sB.comp_smul t0.ne').mul_right.mul_left,fun i j a b x => ?_,?_⟩,?_⟩
  --> i j : Fin 14;  a : i ≠ j;  b : ↑i < 7 ↔ ↑j < 7;  x : Fin 14 → Space
  --> ⊢ (fun x => s * (B (t • x) * ψ x)) (x ∘ ⇑(Equiv.swap i j)) = -(fun x => s * (B (t • x) * ψ x)) x
  · dsimp only; rw [P i j a b,show B (t•x∘Equiv.swap i j)=_ from Bs (Equiv.swap i j) (t•x)]; /-> ⊢ s * (B (t • x) * -ψ x) = -(s * (B (t • x) * ψ x)) -/ ring
  --> ⊢ ∫ (x : Fin 14 → Space), (fun x => s * (B (t • x) * ψ x)) x ^ 2 = 1
  · simp only [mul_pow,integral_const_mul,hs]; /-> ⊢ M⁻¹ * ∫ (a : Fin 14 → Space), B (t • a) ^ 2 * ψ a ^ 2 = 1 -/ exact inv_mul_cancel₀ a2.ne'
  --> ⊢ ((Mol p).energy fun x => s * (B (t • x) * ψ x)) < c
  refine lt_of_eq_of_lt (((((HI.o (iK.mono' (mK t) a3)).m (1/2)).a (.o (hV.1.mono (ms t hV.1) (.of_forall fun x => bd t x _)))).m (s^2)).cf fun x => ?_).2 (by rw [hs,inv_mul_lt_iff₀' a2]; /-> ⊢ (1 / 2 * ∫ (x : Cf 14), K t x) + ∫ (x : Cf 14), B (t • x) ^ 2 * ((Mol p).potential x * ψ x ^ 2) < c * M -/ exact a1)
  --> x : Cf 14
  --> ⊢ kinetic (Mol p).mass (fun x => s * (B (t • x) * ψ x)) x + (Mol p).potential x * (fun x => s * (B (t • x) * ψ x)) x ^ 2 = s ^ 2 * (1 / 2 * K t x + B (t • x) ^ 2 * ((Mol p).potential x * ψ x ^ 2))
  have D : HasFDerivAt (fun x => s*(B (t•x)*ψ x)) _ x := (((dB.differentiable (by simp) (t•x)).hasFDerivAt.comp x ((hasFDerivAt_id x).const_smul t)).fun_mul (d.differentiable (by simp) x).hasFDerivAt).const_mul s
  --> D : HasFDerivAt (fun x => s * (B (t • x) * ψ x)) (s • ((B ∘ HSMul.hSMul t) x • fderiv ℝ ψ x + ψ x • fderiv ℝ B (t • x) ∘SL (t • ContinuousLinearMap.id ℝ (Cf 14)))) x
  have this (i k) : DD (fun x => s*(B (t•x)*ψ x)) i k x=s*(B (t•x)*DD ψ i k x+t*DD B i k (t•x)*ψ x) := by rw [DD,D.fderiv]; simp [DD]; /-> ⊢ s * (B (t • x) * (fderiv ℝ ψ x) (Pi.single i (ek k))) + s * (ψ x * (t * (fderiv ℝ B (t • x)) (Pi.single i (ek k)))) = s * (B (t • x) * (fderiv ℝ ψ x) (Pi.single i (ek k)) + t * (fderiv ℝ B (t • x)) (Pi.single i (ek k)) * ψ x) -/ ring
  change kinetic (fun _ => 1) _ _+_=_
  --> ⊢ kinetic (fun x => 1) (fun x => s * (B (t • x) * ψ x)) x + … = …
  simp only [kine,this,mul_pow,← mul_sum,K]; /-> ⊢ 1 / 2 * (s ^ 2 * ∑ i, ∑ i_1, (B (t • x) * DD ψ i i_1 x + t * DD B i i_1 (t • x) * ψ x) ^ 2) + (Mol p).potential x * (s ^ 2 * (B (t • x) ^ 2 * ψ x ^ 2)) = s ^ 2 * (1 / 2 * ∑ i, ∑ k, (B (t • x) * DD ψ i k x + t * DD B i k (t • x) * ψ x) ^ 2 + …) -/ ring
def sm (i j : Fin 14) : Prop := i.val<7 ↔ j.val<7
instance (i j) : Decidable (sm i j) := by unfold sm; infer_instance
abbrev Pm := Equiv.Perm (Fin 14)
def Gp : Subgroup Pm where
  carrier := {σ | ∀ i, sm (σ i) i}
  one_mem' _ := Iff.rfl
  mul_mem' a b i := (a _).trans (b i)
  inv_mem' {σ} a i := by simpa [sm] using (a (σ⁻¹ i)).symm
irreducible_def Gfin : Fintype Gp := Fintype.ofFinite _
attribute [instance] Gfin
lemma Gsw {i j} (h : sm i j) : Equiv.swap i j∈Gp := fun k => by unfold sm at *; rw [Equiv.swap_apply_def]; /-> h : ↑i < 7 ↔ ↑j < 7  ⊢ ↑(if k = i then j else if k = j then i else k) < 7 ↔ ↑k < 7 -/ grind
def sn (σ : Gp) : ℝ := (Equiv.Perm.sign σ.1 : ℤ)
lemma sn2 (σ) : sn σ*sn σ=1 := by unfold sn; /-> ⊢ ↑↑(Equiv.Perm.sign ↑σ) * ↑↑(Equiv.Perm.sign ↑σ) = 1 -/ rcases Int.units_eq_one_or (Equiv.Perm.sign σ.1) with h|h <;> simp [h]
lemma sns (σ) {i j} (n : i≠j) (h : sm i j) : sn (σ*⟨_,Gsw h⟩)= -sn σ := by simp [sn,n]
lemma pm2 {σ τ : Pm} {i j} (h : ∀ k, k≠i → k≠j → σ k=τ k) : τ=σ ∨ τ=σ*Equiv.swap i j := …  -- left out, as it's proved elsewhere
lemma slater (p : Space) (φ : Fin 14 → Space → ℝ) (d : ∀ a, ContDiff ℝ (⊤:ℕ∞) (φ a)) (T U : Fin 14 → Fin 14 → ℝ) (J : Fin 14 → Fin 14 → Fin 14 → Fin 14 → ℝ)
    (hS : ∀ a b, sm a b → HI (fun x => φ a x*φ b x) (if a=b then 1 else 0)) (hT : ∀ a b, HI (fun x => ∑ k, Dk k (φ a) x*Dk k (φ b) x) (T a b))
    (hU : ∀ a b, HI (fun x => ∑ A∈range 3, Zc A*(φ a x*φ b x*(1/‖x-Ps p A‖))) (U a b))
    (hJ : ∀ a b c e, HI (fun z : Space×Space => φ a z.1*φ b z.1*(φ c z.2*φ e z.2*(1/‖z.2-z.1‖))) (J a b c e)) {c : ℝ}
    (h : 1/2*∑ a, T a a-∑ a, U a a+1/2*∑ a, ∑ b, (J a a b b-if sm a b then J a b b a else 0)+∑ A∈range 3, ∑ B∈range A, Zc A*Zc B/‖Ps p A-Ps p B‖< c) : ∃ φ, (Mol p).IsState φ ∧ (Mol p).energy φ< c := by
  let ψ (x : Cf 14) := ∑ σ : Gp, sn σ*∏ i, φ (σ.1 i) (x i)
  have dψ : ContDiff ℝ (⊤:ℕ∞) ψ := .sum fun σ _ => contDiff_const.mul (contDiff_prod fun i _ => (d _).comp (contDiff_apply ℝ Space i))
  have S (σ τ : Gp) (i) := hS (σ.1 i) (τ.1 i) ((σ.2 i).trans (τ.2 i).symm)
  --> S : ∀ (σ τ : ↥Gp) (i : Fin 14), HI (fun x => φ (↑σ i) x * φ (↑τ i) x) (if ↑σ i = ↑τ i then 1 else 0)
  have sq' (f : Gp → ℝ) (c : ℝ) : c*(∑ σ, sn σ*f σ)^2=∑ σ, ∑ τ, sn σ*sn τ*(c*(f σ*f τ)) := by rw [sq,sum_mul_sum]; simp only [mul_sum]; /-> ⊢ ∑ x, ∑ i, c * (sn x * f x * (sn i * f i)) = ∑ σ, ∑ τ, sn σ * sn τ * (c * (f σ * f τ)) -/ exact sum_congr rfl fun _ _ => sum_congr rfl fun _ _ => by ring
  have one (i : Fin 14) {g : Fin 14 → Fin 14 → Space → ℝ} {u : Fin 14 → Fin 14 → ℝ} (H : ∀ a b, HI (g a b) (u a b)) := (HI.s univ fun σ : Gp => HI.s univ fun τ : Gp => (HI.p1 (fun k => S σ τ (i.succAbove k)) i (H (σ.1 i) (τ.1 i))).m (sn σ*sn τ)).c (v:=∑ σ : Gp, u (σ.1 i) (σ.1 i)) (fun _ => rfl) (sum_congr rfl fun σ _ => by
    --> i : Fin 14;  g : Fin 14 → Fin 14 → Space → ℝ;  u : Fin 14 → Fin 14 → ℝ
    --> H : ∀ (a b : Fin 14), HI (g a b) (u a b);  σ : ↥Gp;  x✝ : σ ∈ univ
    --> ⊢ u (↑σ i) (↑σ i) = ∑ i_1, sn σ * sn i_1 * (u (↑σ i) (↑i_1 i) * ∏ k, if ↑σ (i.succAbove k) = ↑i_1 (i.succAbove k) then 1 else 0)
    rw [Fintype.sum_eq_single σ]
    --> ⊢ u (↑σ i) (↑σ i) = sn σ * sn σ * (u (↑σ i) (↑σ i) * ∏ k, if ↑σ (i.succAbove k) = ↑σ (i.succAbove k) then 1 else 0)
    · simp [sn2]
    --> ⊢ ∀ (x : ↥Gp), x ≠ σ → sn σ * sn x * (u (↑σ i) (↑x i) * ∏ k, if ↑σ (i.succAbove k) = ↑x (i.succAbove k) then 1 else 0) = 0
    intro τ n
    --> τ : ↥Gp;  n : τ ≠ σ
    --> ⊢ sn σ * sn τ * (u (↑σ i) (↑τ i) * ∏ k, if ↑σ (i.succAbove k) = ↑τ (i.succAbove k) then 1 else 0) = 0
    rw [Fintype.prod_boole,if_neg]; /-> ⊢ sn σ * sn τ * (u (↑σ i) (↑τ i) * 0) = 0 -/ simp
    --> ⊢ ¬∀ (i_1 : Fin 13), ↑σ (i.succAbove i_1) = ↑τ (i.succAbove i_1)
    intro e; apply n; apply Subtype.ext
    --> e : ∀ (i_1 : Fin 13), ↑σ (i.succAbove i_1) = ↑τ (i.succAbove i_1)  ⊢ ↑τ = ↑σ
    simpa [← Equiv.Perm.one_def] using pm2 (σ:=σ.1) (τ:=τ.1) (i:=i) (j:=i) fun k a _ => by obtain ⟨k,rfl⟩ := Fin.exists_succAbove_eq a; /-> k : Fin 13;  a x✝ : i.succAbove k ≠ i  ⊢ ↑σ (i.succAbove k) = ↑τ (i.succAbove k) -/ exact e k)
  --> one : ∀ (i : Fin 14) {g : Fin 14 → Fin 14 → Space → ℝ} {u : Fin 14 → Fin 14 → ℝ}, (∀ (a b : Fin 14), HI (g a b) (u a b)) → HI (fun x => ∑ i_1, ∑ i_2, sn i_1 * sn i_2 * (g (↑i_1 i) (↑i_2 i) (x i) * ∏ k, φ (↑i_1 (i.succAbove k)) (x (i.succAbove k)) * φ (↑i_2 (i.succAbove k)) (x (i.succAbove k)))) (∑ σ, u (↑σ i) (↑σ i))
  let X (a b) := J a a b b-if sm a b then J a b b a else 0
  have two (i j : Fin 14) : HI (fun x : Cf 14 => 1/‖x i-x j‖*ψ x^2) (∑ σ : Gp, X (σ.1 i) (σ.1 j)) := by
    induction j using i.succAboveCases with
    --> ⊢ HI (fun x => 1 / ‖x i - x i‖ * ψ x ^ 2) (∑ σ, X (↑σ i) (↑σ i))
    | x => simp [X,sm,HI]
    | p j =>
    --> j : Fin 13
    --> ⊢ HI (fun x => 1 / ‖x i - x (i.succAbove j)‖ * ψ x ^ 2) (∑ σ, X (↑σ i) (↑σ (i.succAbove j)))
    simp only [ψ,sq']
    --> ⊢ HI (fun x => ∑ σ, ∑ τ, sn σ * sn τ * (1 / ‖x i - x (i.succAbove j)‖ * ((∏ i, φ (↑σ i) (x i)) * ∏ i, φ (↑τ i) (x i)))) …
    refine .s _ fun σ => (HI.s univ fun τ : Gp => (HI.p2 (fun k => S σ τ (i.succAbove (j.succAbove k))) i j (hJ (σ.1 i) (τ.1 i) (σ.1 (i.succAbove j)) (τ.1 (i.succAbove j)))).m (sn σ*sn τ)).c (fun x => sum_congr rfl fun τ _ => ?_) ?_
    --> σ : ↥Gp;  x : Cf (12 + 2);  τ : ↥Gp;  x✝ : τ ∈ univ
    --> ⊢ … = sn σ * sn τ * (φ (↑σ i) (x i, x (i.succAbove j)).1 * φ (↑τ i) (x i, x (i.succAbove j)).1 * (φ (↑σ (i.succAbove j)) (x i, x (i.succAbove j)).2 * φ (↑τ (i.succAbove j)) (x i, x (i.succAbove j)).2 * (1 / ‖(x i, x (i.succAbove j)).2 - (x i, x (i.succAbove j)).1‖)) * ∏ k, φ (↑σ (i.succAbove (j.succAbove k))) (x (i.succAbove (j.succAbove k))) * φ (↑τ (i.succAbove (j.succAbove k))) (x (i.succAbove (j.succAbove k))))
    · simp only [Fin.prod_univ_succAbove _ i,Fin.prod_univ_succAbove _ j,prod_mul_distrib,norm_sub_rev (x i)]; ring
    --> σ : ↥Gp
    --> ⊢ X (↑σ i) (↑σ (i.succAbove j)) = ∑ i_1, sn σ * sn i_1 * (J (↑σ i) (↑i_1 i) (↑σ (i.succAbove j)) (↑i_1 (i.succAbove j)) * ∏ k, if ↑σ (i.succAbove (j.succAbove k)) = ↑i_1 (i.succAbove (j.succAbove k)) then 1 else 0)
    have n := (i.succAbove_ne j).symm
    --> n : i ≠ i.succAbove j
    have z (τ : Gp) (a : τ≠σ) (b : τ.1≠σ.1*Equiv.swap i (i.succAbove j)) : (∏ k, if σ.1 (i.succAbove (j.succAbove k))=τ.1 (i.succAbove (j.succAbove k)) then (1:ℝ) else 0)=0 := by
      rw [Fintype.prod_boole,if_neg]
      --> ⊢ ¬∀ (i_1 : Fin 12), ↑σ (i.succAbove (j.succAbove i_1)) = ↑τ (i.succAbove (j.succAbove i_1))
      refine fun e => (pm2 fun k a b => ?_).elim (a ∘ Subtype.ext) b
      --> e : ∀ (i_1 : Fin 12), ↑σ (i.succAbove (j.succAbove i_1)) = ↑τ (i.succAbove (j.succAbove i_1))
      --> k : Fin 14;  a : k ≠ i;  b : k ≠ i.succAbove j  ⊢ ↑σ k = ↑τ k
      obtain ⟨k,rfl⟩ := Fin.exists_succAbove_eq a
      --> k : Fin 13;  a : i.succAbove k ≠ i;  b : i.succAbove k ≠ i.succAbove j
      --> ⊢ ↑σ (i.succAbove k) = ↑τ (i.succAbove k)
      obtain ⟨k,rfl⟩ := Fin.exists_succAbove_eq (show k≠j from fun h => b (h ▸ rfl)); /-> k : Fin 12;  a : i.succAbove (j.succAbove k) ≠ i;  b : i.succAbove (j.succAbove k) ≠ i.succAbove j  ⊢ ↑σ (i.succAbove (j.succAbove k)) = ↑τ (i.succAbove (j.succAbove k)) -/ exact e k
    have e : sm (σ.1 i) (σ.1 (i.succAbove j)) ↔ sm i (i.succAbove j) := iff_congr (σ.2 _) (σ.2 _)
    by_cases s : sm i (i.succAbove j)
    --> s : sm i (i.succAbove j)
    · rw [Fintype.sum_eq_add σ (σ*⟨_,Gsw s⟩) (by simp) (fun τ a => by rw [z τ a.1 (fun h => a.2 (Subtype.ext h))]; simp),sns σ n s]
      simp [X,e,s,sn2,Equiv.swap_apply_of_ne_of_ne,sub_eq_add_neg]
    --> s : ¬sm i (i.succAbove j)
    · rw [Fintype.sum_eq_single σ (fun τ a => by rw [z τ a (fun b => s (by have := τ.2 i; rw [b,Equiv.Perm.mul_apply,Equiv.swap_apply_left] at this; exact this.symm.trans (σ.2 _)))]; /-> τ : ↥Gp;  a : τ ≠ σ  ⊢ sn σ * sn τ * (J (↑σ i) (↑τ i) (↑σ (i.succAbove j)) (↑τ (i.succAbove j)) * 0) = 0 -/ simp)]
      --> ⊢ X (↑σ i) (↑σ (i.succAbove j)) = sn σ * sn σ * (J (↑σ i) (↑σ i) (↑σ (i.succAbove j)) (↑σ (i.succAbove j)) * ∏ k, if ↑σ (i.succAbove (j.succAbove k)) = ↑σ (i.succAbove (j.succAbove k)) then 1 else 0)
      simp [X,e,s,sn2]
  have sq1 (f) := sq' f 1
  --> sq1 : ∀ (f : ↥Gp → ℝ), 1 * (∑ σ, sn σ * f σ) ^ 2 = ∑ σ, ∑ τ, sn σ * sn τ * (1 * (f σ * f τ))
  simp only [one_mul] at sq1
  --> sq1 : ∀ (f : ↥Gp → ℝ), (∑ σ, sn σ * f σ) ^ 2 = ∑ x, ∑ x_1, sn x * sn x_1 * (f x * f x_1)
  have hN : HI (fun x => ψ x^2) (Fintype.card Gp) := (HI.s univ fun σ : Gp => HI.s univ fun τ : Gp => (HI.pi (S σ τ)).m (sn σ*sn τ)).c (fun x => by simp only [ψ,sq1,prod_mul_distrib]) (by simp only [Fintype.prod_boole,← Equiv.ext_iff,← Subtype.ext_iff]; /-> ⊢ ↑(Fintype.card ↥Gp) = ∑ x, ∑ x_1, sn x * sn x_1 * if x = x_1 then 1 else 0 -/ simp [sn2])
  have dd (i k x) : DD ψ i k x=∑ σ : Gp, sn σ*(Dk k (φ (σ.1 i)) (x i)*∏ l, φ (σ.1 (i.succAbove l)) (x (i.succAbove l))) := by
    conv_lhs => rw [← update_eq_self i x,DDu (dψ.of_le (by simp))]
    --> ⊢ Dk k (fun y => ψ (update x i y)) (x i) = …
    simp only [ψ,Fin.prod_univ_succAbove _ i,update_self,update_of_ne (i.succAbove_ne _),mul_comm _ (Finset.prod _ _),← mul_assoc]
    --> ⊢ Dk k (fun y => ∑ x_1, (∏ x_2, φ (↑x_1 (i.succAbove x_2)) (x (i.succAbove x_2))) * sn x_1 * φ (↑x_1 i) y) (x i) = ∑ x_1, (∏ l, φ (↑x_1 (i.succAbove l)) (x (i.succAbove l))) * sn x_1 * Dk k (φ (↑x_1 i)) (x i)
    rw [Dks _ _ _ fun σ => (d _).of_le (by simp)]
    try exact sum_congr rfl fun _ _ => by ring
  have kT := HI.s univ fun i => (one i hT).cf (g:=fun x => ∑ k, DD ψ i k x^2) fun x => by
    --> i : Fin 14;  x : Cf 14
    --> ⊢ ∑ k, DD ψ i k x ^ 2 = ∑ i_1, ∑ i_2, sn i_1 * sn i_2 * ((∑ k, Dk k (φ (↑i_1 i)) (x i) * Dk k (φ (↑i_2 i)) (x i)) * ∏ k, φ (↑i_1 (i.succAbove k)) (x (i.succAbove k)) * φ (↑i_2 (i.succAbove k)) (x (i.succAbove k)))
    simp only [dd,sq1,Fin.sum_univ_three,← sum_add_distrib,prod_mul_distrib]; exact sum_congr rfl fun _ _ => sum_congr rfl fun _ _ => by ring
  --> kT : HI (fun x => ∑ i, ∑ k, DD ψ i k x ^ 2) (∑ i, ∑ σ, T (↑σ i) (↑σ i))
  have kU := HI.s univ fun i => (one i hU).cf (g:=fun x => (∑ A∈range 3, Zc A*(1/‖x i-Ps p A‖))*ψ x^2) fun x => by
    --> i : Fin 14;  x : Cf 14
    --> ⊢ (∑ A ∈ range 3, Zc A * (1 / ‖x i - Ps p A‖)) * ψ x ^ 2 = ∑ i_1, ∑ i_2, sn i_1 * sn i_2 * ((∑ A ∈ range 3, Zc A * (φ (↑i_1 i) (x i) * φ (↑i_2 i) (x i) * (1 / ‖x i - Ps p A‖))) * ∏ k, φ (↑i_1 (i.succAbove k)) (x (i.succAbove k)) * φ (↑i_2 (i.succAbove k)) (x (i.succAbove k)))
    simp only [ψ,sq',Fin.prod_univ_succAbove _ i,prod_mul_distrib,sum_range_succ,sum_range_zero]; exact sum_congr rfl fun _ _ => sum_congr rfl fun _ _ => by ring
  --> kU : HI (fun x => ∑ i, (∑ A ∈ range 3, Zc A * (1 / ‖x i - Ps p A‖)) * ψ x ^ 2) (∑ i, ∑ σ, U (↑σ i) (↑σ i))
  have N0 : (0:ℝ)<Fintype.card Gp := Nat.cast_pos.2 Fintype.card_pos
  refine cutoff p dψ (fun i j n s x => ?_) hN kT (((((HI.s univ fun i => .s univ (two i)).m (1/2)).b kU).a (hN.m (∑ A∈range 3, ∑ B∈range A, Zc A*Zc B/‖Ps p A-Ps p B‖))).cf fun x => by simp only [pote,← sum_mul]; ring) N0 ?_
  --> i j : Fin 14;  n : i ≠ j;  s : ↑i < 7 ↔ ↑j < 7;  x : Fin 14 → Space
  --> ⊢ ψ (x ∘ ⇑(Equiv.swap i j)) = -ψ x
  · simp only [ψ]
    --> ⊢ ∑ σ, sn σ * ∏ i_1, φ (↑σ i_1) ((x ∘ ⇑(Equiv.swap i j)) i_1) = -∑ σ, sn σ * ∏ i, φ (↑σ i) (x i)
    rw [← Equiv.sum_comp (Equiv.mulRight (⟨_,Gsw s⟩ : Gp)),← sum_neg_distrib]
    --> ⊢ ∑ i_1, sn ((Equiv.mulRight ⟨Equiv.swap i j, ⋯⟩) i_1) * ∏ i_2, φ (↑((Equiv.mulRight ⟨Equiv.swap i j, ⋯⟩) i_1) i_2) ((x ∘ ⇑(Equiv.swap i j)) i_2) = ∑ x_1, -(sn x_1 * ∏ i, φ (↑x_1 i) (x i))
    refine sum_congr rfl fun σ _ => ?_
    --> σ : ↥Gp;  x✝ : σ ∈ univ
    --> ⊢ sn (… σ) * ∏ i_1, φ (↑(… σ) i_1) ((x ∘ ⇑(Equiv.swap i j)) i_1) = -(sn σ * ∏ i, φ (↑σ i) (x i))
    simp only [Equiv.coe_mulRight,sns σ n s,neg_mul]
    --> ⊢ -(sn σ * ∏ i_1, φ (↑(σ * ⟨Equiv.swap i j, ⋯⟩) i_1) ((x ∘ ⇑(Equiv.swap i j)) i_1)) = -(sn σ * ∏ i, φ (↑σ i) (x i))
    rw [← Equiv.prod_comp (Equiv.swap i j) fun i => φ (σ.1 i) (x i)]; /-> ⊢ … = -(sn σ * ∏ i_1, φ (↑σ ((Equiv.swap i j) i_1)) (x ((Equiv.swap i j) i_1))) -/ rfl
  --> ⊢ 1 / 2 * ∑ i, ∑ σ, T (↑σ i) (↑σ i) + (1 / 2 * ∑ i, ∑ i_1, ∑ σ, X (↑σ i) (↑σ i_1) - ∑ i, ∑ σ, U (↑σ i) (↑σ i) + (∑ A ∈ range 3, ∑ B ∈ range A, Zc A * Zc B / ‖Ps p A - Ps p B‖) * ↑(Fintype.card ↥Gp)) < c * ↑(Fintype.card ↥Gp)
  have r (f : Fin 14 → ℝ) : ∑ i, ∑ σ : Gp, f (σ.1 i)=Fintype.card Gp*∑ a, f a := by rw [sum_comm]; /-> ⊢ ∑ y, ∑ x, f (↑y x) = ↑(Fintype.card ↥Gp) * ∑ a, f a -/ simp [Equiv.sum_comp _ f]
  have r2 (i) : ∑ j, ∑ σ : Gp, X (σ.1 i) (σ.1 j)=∑ σ : Gp, ∑ b, X (σ.1 i) b := by rw [sum_comm]; /-> ⊢ ∑ y, ∑ x, X (↑y i) (↑y x) = ∑ σ, ∑ b, X (↑σ i) b -/ exact sum_congr rfl fun σ _ => Equiv.sum_comp σ.1 _
  simp only [r2]; rw [r fun a => T a a,r fun a => U a a,r fun a => ∑ b, X a b]
  --> ⊢ 1 / 2 * (↑(Fintype.card ↥Gp) * ∑ a, T a a) + (1 / 2 * (↑(Fintype.card ↥Gp) * ∑ a, ∑ b, X a b) - ↑(Fintype.card ↥Gp) * ∑ a, U a a + …) < c * ↑(Fintype.card ↥Gp)
  linarith [mul_lt_mul_of_pos_left h N0]
end
end
section
open Numerics
lemma os0e (A B) {p : ℝ} (h : 0< p) (P i) : ∫ x, mm A B p P i 0 x=√(π/p)*os0 i (P-A) (1/(2*p)) := by
  induction i using Nat.twoStepInduction with
  --> ⊢ ∫ (x : ℝ), mm A B p P 0 0 x = √(π / p) * os0 0 (P - A) (1 / (2 * p))
  | zero => simp [mm0,os0]
  --> ⊢ ∫ (x : ℝ), mm A B p P 1 0 x = √(π / p) * os0 1 (P - A) (1 / (2 * p))
  | one => rw [mmr _ _ h]; simp [mm0,os0]; /-> ⊢ (P - A) * √(π / p) = √(π / p) * (P - A) -/ ring
  --> n : ℕ;  a : ∫ (x : ℝ), mm A B p P n 0 x = √(π / p) * os0 n (P - A) (1 / (2 * p))
  --> b : ∫ (x : ℝ), mm A B p P (n + 1) 0 x = √(π / p) * os0 (n + 1) (P - A) (1 / (2 * p))
  --> ⊢ ∫ (x : ℝ), mm A B p P (n + 2) 0 x = √(π / p) * os0 (n + 2) (P - A) (1 / (2 * p))
  | more n a b => rw [mmr _ _ h,os0]; simp [a,b]; /-> ⊢ (P - A) * (√(π / p) * os0 (n + 1) (P - A) (p⁻¹ * 2⁻¹)) + p⁻¹ * 2⁻¹ * ((↑n + 1) * (√(π / p) * os0 n (P - A) (p⁻¹ * 2⁻¹))) = √(π / p) * ((P - A) * os0 (n + 1) (P - A) (p⁻¹ * 2⁻¹) + p⁻¹ * 2⁻¹ * (↑n + 1) * os0 n (P - A) (p⁻¹ * 2⁻¹)) -/ ring
lemma ose (A B) {p : ℝ} (h : 0< p) (P i j) : ∫ x, mm A B p P i j x=√(π/p)*os i j (P-A) (P-B) (1/(2*p)) := by
  induction i using Nat.strong_induction_on generalizing j with
  | _ i ih =>
  --> ih : ∀ m < i, ∀ (j : ℕ), ∫ (x : ℝ), mm A B p P m j x = √(π / p) * os m j (P - A) (P - B) (1 / (2 * p))
  rw [os]
  --> ⊢ ∫ (x : ℝ), mm A B p P i j x = √(π / p) * if i = 0 then os0 j (P - B) (1 / (2 * p)) else if j = 0 then os0 i (P - A) (1 / (2 * p)) else (P - A) * os (i - 1) j (P - A) (P - B) (1 / (2 * p)) + 1 / (2 * p) * if i = 1 then ↑j * os (i - 1) (j - 1) (P - A) (P - B) (1 / (2 * p)) else ↑(i - 1) * os (i - 2) j (P - A) (P - B) (1 / (2 * p)) + ↑j * os (i - 1) (j - 1) (P - A) (P - B) (1 / (2 * p))
  rcases i with _|i
  --> ih : ∀ m < 0, ∀ (j : ℕ), ∫ (x : ℝ), mm A B p P m j x = √(π / p) * os m j (P - A) (P - B) (1 / (2 * p))
  --> ⊢ ∫ (x : ℝ), mm A B p P 0 j x = √(π / p) * if 0 = 0 then os0 j (P - B) (1 / (2 * p)) else if j = 0 then os0 0 (P - A) (1 / (2 * p)) else (P - A) * os (0 - 1) j (P - A) (P - B) (1 / (2 * p)) + 1 / (2 * p) * if 0 = 1 then ↑j * os (0 - 1) (j - 1) (P - A) (P - B) (1 / (2 * p)) else ↑(0 - 1) * os (0 - 2) j (P - A) (P - B) (1 / (2 * p)) + ↑j * os (0 - 1) (j - 1) (P - A) (P - B) (1 / (2 * p))
  · simp only [mms A,os0e _ _ h,if_true]
  --> ih : ∀ m < i + 1, ∀ (j : ℕ), ∫ (x : ℝ), mm A B p P m j x = √(π / p) * os m j (P - A) (P - B) (1 / (2 * p))
  --> ⊢ (long)
  by_cases j0 : j=0
  --> j0 : j = 0  ⊢ (long)
  · simp [j0,os0e _ _ h]
  --> j0 : ¬j = 0  ⊢ (long)
  rw [mmr _ _ h,ih i (by omega),ih i (by omega),ih (i-1) (by omega)]
  by_cases i0 : i=0 <;> simp [j0,i0] <;> ring
structure Q1 where
  i : ℕ
  l : ℝ
  X : ℝ
def Q1.f (u : Q1) := p1 u.i (exp u.l) u.X
def Q1.D (u : Q1) (μ : ℝ) (d : ℕ) (x : ℝ) := ∑ z∈range (dn d), dc d μ u.i (exp u.l) z*p1 (dw d u.i z) (exp u.l) u.X x
lemma Q1.D0 (u : Q1) (μ) : u.D μ 0=u.f := by ext x; /-> x : ℝ  ⊢ u.D μ 0 x = u.f x -/ simp [Q1.D,dn,dc,dw,Q1.f]
lemma tri (i j) {a b t : ℝ} (ha : 0< a) (hb : 0< b) (ht : 0 ≤ t) (X Y C) : ∫ x, p1 0 t C x*(p1 i a X x*p1 j b Y x)=pre a X b Y t C*os i j (off a X b Y t C) (off b Y a X t C) (1/(2*(a+b+t))) := by
  have h : 0< a+b+t := by positivity
  have e (x) : p1 0 t C x*(p1 i a X x*p1 j b Y x)=exp (-(a*b*(X-Y)^2+a*t*(X-C)^2+b*t*(Y-C)^2)/(a+b+t))*mm X Y (a+b+t) ((a*X+b*Y+t*C)/(a+b+t)) i j x := by
    rw [mm,mul_left_comm (exp _),← exp_add,show -(a*b*(X-Y)^2+a*t*(X-C)^2+b*t*(Y-C)^2)/(a+b+t)+ -(a+b+t)*(x-(a*X+b*Y+t*C)/(a+b+t))^2= -t*(x-C)^2+ -a*(x-X)^2+ -b*(x-Y)^2 by field_simp; /-> ⊢ -(a * (b * (X - Y) ^ 2 + t * (X - C) ^ 2) + b * t * (Y - C) ^ 2) + -((a + b + t) * x - (a * X + b * Y + t * C)) ^ 2 = (a + b + t) * (-(t * (x - C) ^ 2) + -(a * (x - X) ^ 2) + -(b * (x - Y) ^ 2)) -/ ring]
    --> ⊢ … = (x - X) ^ i * (x - Y) ^ j * rexp (-t * (x - C) ^ 2 + -a * (x - X) ^ 2 + -b * (x - Y) ^ 2)
    simp only [p1,exp_add]; /-> ⊢ (x - C) ^ 0 * rexp (-t * (x - C) ^ 2) * ((x - X) ^ i * rexp (-a * (x - X) ^ 2) * ((x - Y) ^ j * rexp (-b * (x - Y) ^ 2))) = (x - X) ^ i * (x - Y) ^ j * (rexp (-t * (x - C) ^ 2) * rexp (-a * (x - X) ^ 2) * rexp (-b * (x - Y) ^ 2)) -/ ring
  simp only [e,integral_const_mul,ose _ _ h,pre,off,← mul_assoc]; congr 2 <;> field_simp <;> ring
def ZI (μ : ℝ) (d e : ℕ) (u v : Q1) := ∫ x, u.D μ d x*v.D μ e x
lemma ZIs (μ d e u v) : ZI μ d e u v=ZI μ e d v u := by simp only [ZI,mul_comm]
lemma ZIe (μ d e u v) : ZI μ d e u v=Z1 d e μ u.i (exp u.l) u.X v.i (exp v.l) v.X := by
  have t (i j) := tri i j (exp_pos u.l) (exp_pos v.l) le_rfl u.X v.X 0
  --> t : ∀ (i j : ℕ), ∫ (x : ℝ), p1 0 0 0 x * (p1 i (rexp u.l) u.X x * p1 j (rexp v.l) v.X x) = pre (rexp u.l) u.X (rexp v.l) v.X 0 0 * os i j (off (rexp u.l) u.X (rexp v.l) v.X 0 0) (off (rexp v.l) v.X (rexp u.l) u.X 0 0) (1 / (2 * (rexp u.l + rexp v.l + 0)))
  simp only [show ∀ x, p1 0 0 0 x=1 by simp [p1],one_mul] at t
  --> t : ∀ (i j : ℕ), ∫ (x : ℝ), p1 i (rexp u.l) u.X x * p1 j (rexp v.l) v.X x = …
  unfold ZI Q1.D; rw [isum2 _ _ _ _ _ _ fun _ _ => (p1m _ (exp_pos _) _).integrable_mul (p1m _ (exp_pos _) _)]
  --> ⊢ ∑ i ∈ range (dn d), dc d μ u.i (rexp u.l) i * ∑ j ∈ range (dn e), dc e μ v.i (rexp v.l) j * ∫ (x : ℝ), p1 (dw d u.i i) (rexp u.l) u.X x * p1 (dw e v.i j) (rexp v.l) v.X x = …
  simp only [t,Z1,mul_left_comm _ (pre _ _ _ _ _ _),← mul_sum]
def L1 (f : ℝ → ℝ) := ContDiff ℝ 1 f ∧ MemLp f 2 volume
lemma Q1.L (u : Q1) (μ d) : L1 (u.D μ d) := ⟨by unfold Q1.D; fun_prop,memLp_finsetSum _ fun _ _ => (p1m _ (exp_pos _) _).const_mul _⟩
lemma L3 {f : Fin 3 → ℝ → ℝ} (h : ∀ k, L1 (f k)) : ContDiff ℝ 1 (fun x : Space => ∏ k, f k (x k)) ∧ L2 fun x => ∏ k, f k (x k) := by
  have c : ContDiff ℝ 1 fun x : Space => ∏ k, f k (x k) := contDiff_prod fun k _ => (h k).1.comp (by fun_prop)
  refine ⟨c,c.continuous,(memLp_two_iff_integrable_sq c.continuous.aestronglyMeasurable).2 ?_⟩
  --> ⊢ Integrable (fun x => (∏ k, f k (x.ofLp k)) ^ 2) volume
  simpa only [prod_pow] using intg3 _ fun k => (h k).2.integrable_sq
def DK (μ : ℝ) : Submodule ℝ (H1×(Space → ℝ)) where
  carrier := {z | L2 z.2 ∧ ∀ g, KF μ z.1 g=∫ x, z.2 x*g.1 x}
  add_mem' {u v} a b := ⟨⟨a.1.1.add b.1.1,a.1.2.add b.1.2⟩,fun g => by simp [a.2 g,b.2 g,add_mul,integral_add (a.1.i (Hl g)) (b.1.i (Hl g))]⟩
  zero_mem' := ⟨⟨continuous_const,by simp⟩,by simp⟩
  smul_mem' c u a := ⟨a.1.c c,fun g => by simp [a.2 g,mul_assoc,integral_const_mul]⟩
def pK (μ : ℝ) (u : Fin 3 → Q1) (d : Fin 3) (x : Space) := ∏ k, (u k).D μ (if k=d then 1 else 0) (x k)
lemma pKl (μ u d) : L2 (pK μ u d) := (L3 fun k => (u k).L μ _).2
lemma prim0 (μ) (u : Fin 3 → Q1) : ∃ h : (fun x : Space => ∏ k, (u k).f (x k))∈H1, (⟨_,h⟩,fun x => ∑ d, pK μ u d x)∈DK μ := by
  have a (k) : L1 (u k).f := (u k).D0 0 ▸ (u k).L 0 0
  let d (k) := dp1 (u k).i (exp (u k).l) (u k).X
  have b (k) : L1 (d k) := ⟨by unfold d dp1; fun_prop,((p1m _ (exp_pos _) _).const_mul _).sub ((p1m _ (exp_pos _) _).const_mul _)⟩
  have d1 (k x) : HasDerivAt (u k).f (d k x) x := p1d _ _ _ _
  have d2 (k x) : HasDerivAt (d k) (2*μ/3*(u k).f x-2*(u k).D μ 1 x) x := (((p1d _ _ _ x).const_mul _).fun_sub ((p1d _ _ _ x).const_mul _)).congr_deriv (by
    --> k : Fin 3;  x : ℝ
    --> ⊢ ↑(u k).i * dp1 ((u k).i - 1) (rexp (u k).l) (u k).X x - 2 * rexp (u k).l * dp1 ((u k).i + 1) (rexp (u k).l) (u k).X x = 2 * μ / 3 * (u k).f x - 2 * (u k).D μ 1 x
    simp only [Q1.f,Q1.D,dp1]; generalize (u k).i=i
    --> i : ℕ
    --> ⊢ ↑i * (↑(i - 1) * p1 (i - 1 - 1) (rexp (u k).l) (u k).X x - 2 * rexp (u k).l * p1 (i - 1 + 1) (rexp (u k).l) (u k).X x) - 2 * rexp (u k).l * (↑(i + 1) * p1 (i + 1 - 1) (rexp (u k).l) (u k).X x - 2 * rexp (u k).l * p1 (i + 1 + 1) (rexp (u k).l) (u k).X x) = 2 * μ / 3 * p1 i (rexp (u k).l) (u k).X x - 2 * ∑ z ∈ range (dn 1), dc 1 μ i (rexp (u k).l) z * p1 (dw 1 i z) (rexp (u k).l) (u k).X x
    rcases i with _|_|i <;> simp [dn,dc,dw,sum_range_succ] <;> ring)
  set φ := fun x : Space => ∏ k, (u k).f (x k)
  --> ⊢ ∃ (h : φ ∈ H1), (⟨φ, h⟩, fun x => ∑ d, pK μ u d x) ∈ DK μ
  have A : ContDiff ℝ 1 φ ∧ L2 φ := L3 a
  have e := Dkp _ _ d1
  --> e : ∀ (k : Fin 3), (Dk k fun x => ∏ j, (u j).f (x.ofLp j)) = fun x => ∏ j, (if j = k then d j else (u j).f) (x.ofLp j)
  have B (k) : ContDiff ℝ 1 (Dk k φ) ∧ L2 (Dk k φ) := by rw [e]; /-> ⊢ (ContDiff ℝ 1 fun x => ∏ j, (if j = k then d j else (u j).f) (x.ofLp j)) ∧ L2 fun x => ∏ j, (if j = k then d j else (u j).f) (x.ofLp j) -/ exact L3 fun j => by split_ifs; /-> j : Fin 3;  h✝ : j = k  ⊢ L1 (d j) -/ exacts [b _,a _]
  have e2 (k x) : Dk k (Dk k φ) x=2*μ/3*φ x-2*pK μ u k x := by
    rw [e,Dkp _ (fun j x => if j=k then 2*μ/3*(u j).f x-2*(u j).D μ 1 x else d j x) fun j x => by split_ifs; /-> j : Fin 3;  x : ℝ;  h✝ : j = k  ⊢ HasDerivAt (d j) (2 * μ / 3 * (u j).f x - 2 * (u j).D μ 1 x) x -/ exacts [d2 _ _,d1 _ _]]
    --> ⊢ (fun x => ∏ j, (if j = k then fun x => if j = k then 2 * μ / 3 * (u j).f x - 2 * (u j).D μ 1 x else d j x else if j = k then d j else (u j).f) (x.ofLp j)) x = 2 * μ / 3 * φ x - 2 * pK μ u k x
    fin_cases k <;> simp [φ,pK,Fin.prod_univ_three,Q1.D0] <;> ring
  refine ⟨⟨A.1,A.2.2,fun k => (B k).2.2⟩,L2.s univ (pKl μ u),fun g => ?_⟩
  --> g : ↥H1
  --> ⊢ ((KF μ) (⟨φ, ⋯⟩, fun x => ∑ d, pK μ u d x).1) g = ∫ (x : Space), (⟨φ, ⋯⟩, fun x => ∑ d, pK μ u d x).2 x * ↑g x
  have I (k) := (((HI.o (A.2.i (Hl g))).m (2*μ/3)).b ((HI.o ((pKl μ u k).i (Hl g))).m 2)).cf (g:=fun x => Dk k (Dk k φ) x*g.1 x) fun x => by rw [e2]; /-> k : Fin 3;  x : Space  ⊢ (2 * μ / 3 * φ x - 2 * pK μ u k x) * ↑g x = 2 * μ / 3 * (φ x * ↑g x) - 2 * (pK μ u k x * ↑g x) -/ ring
  --> I : ∀ (k : Fin 3), HI (fun x => Dk k (Dk k φ) x * ↑g x) ((2 * μ / 3 * ∫ (x : Space), φ x * ↑g x) - 2 * ∫ (x : Space), pK μ u k x * ↑g x)
  have J (k) : ∫ x, Dk k φ x*Dk k g.1 x= -∫ x, Dk k (Dk k φ) x*g.1 x := integral_mul_fderiv_eq_neg_fderiv_mul_of_integrable (I k).1 ((B k).2.i (Hd g k)) ((B k).2.i (Hl g)) (fun x _ => dif (B k).1 x) fun x _ => dif g.2.1 x
  simp only [KFe,sum_mul,J,(I _).2]
  --> ⊢ 1 / 2 * ∑ x, -((2 * μ / 3 * ∫ (x : Space), φ x * ↑g x) - 2 * ∫ (x_1 : Space), pK μ u x x_1 * ↑g x_1) + μ * ∫ (x : Space), φ x * ↑g x = ∫ (x : Space), ∑ i, pK μ u i x * ↑g x
  rw [integral_finsetSum _ fun k _ => (pKl μ u k).i (Hl g)]
  --> ⊢ … = ∑ i, ∫ (a : Space), pK μ u i a * ↑g a
  simp only [Fin.sum_univ_three]; /-> ⊢ 1 / 2 * (-(… - 2 * ∫ (x : Space), pK μ u 0 x * ↑g x) + -((2 * μ / 3 * ∫ (x : Space), φ x * ↑g x) - 2 * ∫ (x : Space), pK μ u 1 x * ↑g x) + -((2 * μ / 3 * ∫ (x : Space), φ x * ↑g x) - 2 * ∫ (x : Space), pK μ u 2 x * ↑g x)) + μ * ∫ (x : Space), φ x * ↑g x = ((∫ (x : Space), pK μ u 0 x * ↑g x) + ∫ (x : Space), pK μ u 1 x * ↑g x) + ∫ (x : Space), pK μ u 2 x * ↑g x -/ ring
def prim (μ) (u : Fin 3 → Q1) : DK μ := ⟨_,(prim0 μ u).2⟩
def fo {μ} : DK μ →ₗ[ℝ] H1 := LinearMap.fst ℝ _ _ ∘ₗ (DK μ).subtype
def ko {μ} : DK μ →ₗ[ℝ] Space → ℝ := LinearMap.snd ℝ _ _ ∘ₗ (DK μ).subtype
lemma kol {μ} (z : DK μ) : L2 (ko z) := z.2.1
lemma koe {μ} (z : DK μ) (g) : KF μ (fo z) g=∫ x, ko z x*g.1 x := z.2.2 g
lemma fop (μ u x) : (fo (prim μ u)).1 x=∏ k, (u k).f (x k) := rfl
lemma kop (μ u x) : ko (prim μ u) x=∑ d, pK μ u d x := rfl
lemma pKK (μ) (u v : Fin 3 → Q1) (d e : Fin 3 → ℕ) : HI (fun x : Space => (∏ k, (u k).D μ (d k) (x k))*∏ k, (v k).D μ (e k) (x k)) (∏ k, ZI μ (d k) (e k) (u k) (v k)) :=
  ⟨(L3 fun k => (u k).L μ _).2.i (L3 fun k => (v k).L μ _).2,by simp only [← prod_mul_distrib]; /-> ⊢ ∫ (x : Space), ∏ x_1, (u x_1).D μ (d x_1) (x.ofLp x_1) * (v x_1).D μ (e x_1) (x.ofLp x_1) = ∏ k, ZI μ (d k) (e k) (u k) (v k) -/ exact int3 fun k x => (u k).D μ (d k) x*(v k).D μ (e k) x⟩
lemma primK (μ u v) : KF μ (fo (prim μ u)) (fo (prim μ v))=∑ d, ∏ k, ZI μ (if k=d then 1 else 0) 0 (u k) (v k) := by
  rw [koe]; /-> ⊢ ∫ (x : Space), ko (prim μ u) x * ↑(fo (prim μ v)) x = ∑ d, ∏ k, ZI μ (if k = d then 1 else 0) 0 (u k) (v k) -/ exact ((HI.s univ fun d => pKK μ u v _ fun _ => 0).cf fun x => by simp only [kop,fop,pK,sum_mul,Q1.D0]).2
lemma primKK (μ u v) : ∫ x, ko (prim μ u) x*ko (prim μ v) x=∑ d, ∑ e, ∏ k, ZI μ (if k=d then 1 else 0) (if k=e then 1 else 0) (u k) (v k) :=
  ((HI.s univ fun d => .s univ fun e => pKK μ u v _ _).cf fun x => by simp only [kop,pK,sum_mul_sum]).2
lemma ucp (c A e) : 0< uc c A e := exp_pos _
lemma utp (c A e) : 0< ut c A e := exp_pos _
lemma mup (c) : 0< mu c := exp_pos _
lemma Uc0 (c A u) : 0 ≤ Uc c A u := by unfold Uc uc; /-> ⊢ 0 ≤ ∑ e ∈ range NU, rexp (luc c A e) * rexp (-ut c A e * u) -/ positivity
lemma Uca (c A) {u v} (h : u ≤ v) : Uc c A v ≤ Uc c A u := by simp only [Uc,uc,ut,neg_mul]; /-> ⊢ ∑ e ∈ range NU, rexp (luc c A e) * rexp (-(rexp (lut c A e) * v)) ≤ ∑ e ∈ range NU, rexp (luc c A e) * rexp (-(rexp (lut c A e) * u)) -/ gcongr
@[fun_prop] lemma Ucc (c A) : Continuous (Uc c A) := by unfold Uc; /-> ⊢ Continuous fun u => ∑ e ∈ range NU, uc c A e * rexp (-ut c A e * u) -/ fun_prop
def UW (c A : ℕ) (P : Space) : Wt := ⟨fun x => Uc c A (‖x-P‖^2),by fun_prop,fun _ => Uc0 _ _ _,_,fun _ => Uca c A (sq_nonneg _)⟩
def WI (t C : ℝ) (u v : Q1) := ∫ x, p1 0 t C x*(u.f x*v.f x)
lemma WIs (t C u v) : WI t C u v=WI t C v u := by simp only [WI,mul_comm]
lemma primU (μ c A P u v) : UF (UW c A P) (fo (prim μ u)) (fo (prim μ v))=∑ e∈range NU, uc c A e*∏ k, WI (ut c A e) (P k) (u k) (v k) := by
  refine ((HI.s _ fun e => HI.m (f:=fun x => ga (ut c A e) P x*(fo (prim μ u)).1 x*(fo (prim μ v)).1 x) ⟨?_,?_⟩ _).cf fun x => ?_).2
  --> e : ℕ  ⊢ Integrable (fun x => ga (ut c A e) P x * ↑(fo (prim μ u)) x * ↑(fo (prim μ v)) x) volume
  · exact ((Hl _).b (by unfold ga; fun_prop) (C:=1) fun x => by simp [ga,ut]; positivity).i (Hl _)
  --> e : ℕ  ⊢ ∫ (x : Space), (fun x => ga (ut c A e) P x * ↑(fo (prim μ u)) x * ↑(fo (prim μ v)) x) x = …
  · simp only [gap,fop,← prod_mul_distrib,mul_assoc]; /-> ⊢ ∫ (x : Space), ∏ x_1, p1 0 (ut c A e) (P.ofLp x_1) (x.ofLp x_1) * ((u x_1).f (x.ofLp x_1) * (v x_1).f (x.ofLp x_1)) = ∏ x, WI (ut c A e) (P.ofLp x) (u x) (v x) -/ exact int3 fun k x => p1 0 _ (P k) x*((u k).f x*(v k).f x)
  --> x : Space
  --> ⊢ (UW c A P).f x * (fun f => ↑f) (fo (prim μ u)) x * (fun f => ↑f) (fo (prim μ v)) x = ∑ i ∈ range NU, uc c A i * (ga (ut c A i) P x * ↑(fo (prim μ u)) x * ↑(fo (prim μ v)) x)
  · simp only [UW,Uc,ga,sum_mul,mul_assoc]
lemma df2 (n : ℕ) : df (n+2)=(n+1)*df n := by rw [df]; simp
lemma df0 : df 0=1 := by simp [df]
lemma df1 : df 1=0 := by simp [df]
lemma dfo (n) (h : n%2=1) : df n=0 := by
  induction n using Nat.twoStepInduction with
  | zero => omega
  | one => exact df1
  | more n a _ => simp [df2,a (by omega)]
lemma dfp (n) : 0< df (2*n) := by
  induction n with
  | zero => simp [df0]
  | succ n a => rw [Nat.mul_succ,df2]; positivity
lemma gmom {p : ℝ} (h : 0< p) (n) : ∫ x, p1 n p 0 x=√(π/p)*df n/(2*p)^(n/2) := by
  have e (n x) : p1 n p 0 x=mm 0 0 p 0 n 0 x := by simp [p1,mm]
  simp only [e]
  --> ⊢ ∫ (x : ℝ), mm 0 0 p 0 n 0 x = √(π / p) * df n / (2 * p) ^ (n / 2)
  induction n using Nat.twoStepInduction with
  --> ⊢ ∫ (x : ℝ), mm 0 0 p 0 0 0 x = √(π / p) * df 0 / (2 * p) ^ (0 / 2)
  | zero => simp [mm0,df0]
  --> ⊢ ∫ (x : ℝ), mm 0 0 p 0 1 0 x = √(π / p) * df 1 / (2 * p) ^ (1 / 2)
  | one => rw [mmr _ _ h]; /-> ⊢ ((0 - 0) * ∫ (x : ℝ), mm 0 0 p 0 0 0 x) + 1 / (2 * p) * ((↑0 * ∫ (x : ℝ), mm 0 0 p 0 (0 - 1) 0 x) + ↑0 * ∫ (x : ℝ), mm 0 0 p 0 0 (0 - 1) x) = √(π / p) * df 1 / (2 * p) ^ (1 / 2) -/ simp [df1]
  --> a : ∫ (x : ℝ), mm 0 0 p 0 n 0 x = √(π / p) * df n / (2 * p) ^ (n / 2)
  --> a✝ : ∫ (x : ℝ), mm 0 0 p 0 (n + 1) 0 x = √(π / p) * df (n + 1) / (2 * p) ^ ((n + 1) / 2)
  --> ⊢ ∫ (x : ℝ), mm 0 0 p 0 (n + 2) 0 x = √(π / p) * df (n + 2) / (2 * p) ^ ((n + 2) / 2)
  | more n a _ => rw [mmr _ _ h]; simp [a,df2,pow_succ]; /-> ⊢ p⁻¹ * 2⁻¹ * ((↑n + 1) * (√(π / p) * df n / (2 * p) ^ (n / 2))) = √(π / p) * ((↑n + 1) * df n) / ((2 * p) ^ (n / 2) * (2 * p)) -/ field_simp
lemma hmom {p : ℝ} (h : 0< p) (n) : ∫ r in Set.Ioi 0, p1 (2*n) p 0 r=rm n p := by
  have := integral_comp_abs (f:=p1 (2*n) p 0)
  --> this : ∫ (x : ℝ), p1 (2 * n) p 0 |x| = 2 * ∫ (x : ℝ) in Set.Ioi 0, p1 (2 * n) p 0 x
  simp only [show ∀ x, p1 (2*n) p 0 |x|=p1 (2*n) p 0 x by simp [p1,pow_mul],gmom h] at this
  --> this : √(π / p) * df (2 * n) / (2 * p) ^ (2 * n / 2) = 2 * ∫ (x : ℝ) in Set.Ioi 0, p1 (2 * n) p 0 x
  rw [Nat.mul_div_cancel_left _ two_pos,sqrt_div pi_pos.le,mul_pow] at this
  --> this : √π / √p * df (2 * n) / (2 ^ n * p ^ n) = 2 * ∫ (x : ℝ) in Set.Ioi 0, p1 (2 * n) p 0 x
  unfold rm rm0; /-> ⊢ ∫ (r : ℝ) in Set.Ioi 0, p1 (2 * n) p 0 r = df (2 * n) * √π / 2 / 2 ^ n / (p ^ n * √p) -/ linear_combination -this/2
lemma homI {f : Space → ℝ} {R : ℝ → ℝ} (l : ℕ) (h : ∀ (r : ℝ) x, f (r•x)=r^l*f x) (i : Integrable fun x => f x*R (‖x‖^2)) : ∫ x, f x*R (‖x‖^2)=(∫ w, f w.1 ∂sg)*∫ r in Set.Ioi 0, r^(l+2)*R (r^2) := by
  rw [(polar i).2,← integral_const_mul]
  --> ⊢ ∫ (r : ℝ) in Set.Ioi 0, r ^ 2 * ∫ (w : ↑Sp), f (r • ↑w) * R (‖r • ↑w‖ ^ 2) ∂sg = ∫ (a : ℝ) in Set.Ioi 0, (∫ (w : ↑Sp), f ↑w ∂sg) * (a ^ (l + 2) * R (a ^ 2))
  refine setIntegral_congr_fun measurableSet_Ioi fun r (hr : 0< r) => ?_
  --> r : ℝ;  hr : 0 < r
  --> ⊢ r ^ 2 * ∫ (w : ↑Sp), f (r • ↑w) * R (‖r • ↑w‖ ^ 2) ∂sg = (∫ (w : ↑Sp), f ↑w ∂sg) * (r ^ (l + 2) * R (r ^ 2))
  simp only [h,spr _ hr.le,integral_mul_const,integral_const_mul]; /-> ⊢ r ^ 2 * ((r ^ l * ∫ (a : ↑Sp), f ↑a ∂sg) * R (r ^ 2)) = (∫ (a : ↑Sp), f ↑a ∂sg) * (r ^ (l + 2) * R (r ^ 2)) -/ ring
lemma moh (a b c) (r : ℝ) (x) : (mo a b c).1 (r•x)=r^(a+b+c)*(mo a b c).1 x := by simp [moe]; /-> ⊢ (r * x.ofLp 0) ^ a * (r * x.ofLp 1) ^ b * (r * x.ofLp 2) ^ c = r ^ (a + b + c) * (x.ofLp 0 ^ a * x.ofLp 1 ^ b * x.ofLp 2 ^ c) -/ ring
lemma smomE (a b c) : ∫ w, (mo a b c).1 w.1 ∂sg=4*π/10395*smom a b c := by
  have e (x : Space) : (mo a b c).1 x*exp (-1*‖x‖^2)=∏ k, p1 (![a,b,c] k) 1 0 (x k) := by simp [nsq,moe,p1,Fin.sum_univ_three,Fin.prod_univ_three,exp_add]; /-> ⊢ x.ofLp 0 ^ a * x.ofLp 1 ^ b * x.ofLp 2 ^ c * (rexp (-x.ofLp 2 ^ 2) * (rexp (-x.ofLp 1 ^ 2) * rexp (-x.ofLp 0 ^ 2))) = x.ofLp 0 ^ a * rexp (-x.ofLp 0 ^ 2) * (x.ofLp 1 ^ b * rexp (-x.ofLp 1 ^ 2)) * (x.ofLp 2 ^ c * rexp (-x.ofLp 2 ^ 2)) -/ ring
  have H := homI (R:=fun u => exp (-1*u)) _ (moh a b c) (by simp only [e]; /-> ⊢ Integrable (fun x => ∏ x_1, p1 (![a, b, c] x_1) 1 0 (x.ofLp x_1)) volume -/ exact intg3 _ fun k => p1i _ one_pos _)
  --> H : ∫ (x : Space), ↑(mo a b c) x * rexp (-1 * ‖x‖ ^ 2) = (∫ (w : ↑Sp), ↑(mo a b c) ↑w ∂sg) * ∫ (r : ℝ) in Set.Ioi 0, r ^ (a + b + c + 2) * rexp (-1 * r ^ 2)
  simp only [e] at H; rw [int3 fun k => p1 (![a,b,c] k) 1 0] at H
  --> H : ∏ k, ∫ (t : ℝ), p1 (![a, b, c] k) 1 0 t = …
  simp only [gmom one_pos,Fin.prod_univ_three] at H
  --> H : √(π / 1) * df (![a, b, c] 0) / (2 * 1) ^ (![a, b, c] 0 / 2) * (√(π / 1) * df (![a, b, c] 1) / (2 * 1) ^ (![a, b, c] 1 / 2)) * (√(π / 1) * df (![a, b, c] 2) / (2 * 1) ^ (![a, b, c] 2 / 2)) = …
  simp only [Matrix.cons_val,show ∀ (n : ℕ) (r : ℝ), r^n*exp (-1*r^2)=p1 n 1 0 r by simp [p1]] at H
  --> H : √(π / 1) * df a / (2 * 1) ^ (a / 2) * (√(π / 1) * df b / (2 * 1) ^ (b / 2)) * (√(π / 1) * df c / (2 * 1) ^ (c / 2)) = (∫ (w : ↑Sp), ↑(mo a b c) ↑w ∂sg) * ∫ (r : ℝ) in Set.Ioi 0, p1 (a + b + c + 2) 1 0 r
  by_cases o : a%2=1 ∨ b%2=1 ∨ c%2=1
  --> o : a % 2 = 1 ∨ b % 2 = 1 ∨ c % 2 = 1
  · have p : 0<∫ r in Set.Ioi 0, p1 (a+b+c+2) 1 0 r := by
      have := integral_rpow_mul_exp_neg_mul_rpow (q:=(a+b+c+2:ℕ)) two_pos (lt_of_lt_of_le (by simp) (Nat.cast_nonneg _)) one_pos
      --> this : ∫ (x : ℝ) in Set.Ioi 0, x ^ ↑(a + b + c + 2) * rexp (-1 * x ^ 2) = 1 ^ (-(↑(a + b + c + 2) + 1) / 2) * (1 / 2) * Gamma ((↑(a + b + c + 2) + 1) / 2)
      simp only [rpow_natCast,rpow_two] at this; simp only [p1,sub_zero,this]; /-> this : ∫ (x : ℝ) in Set.Ioi 0, x ^ (a + b + c + 2) * rexp (-1 * x ^ 2) = …  ⊢ 0 < 1 ^ (-(↑(a + b + c + 2) + 1) / 2) * (1 / 2) * Gamma ((↑(a + b + c + 2) + 1) / 2) -/ positivity
    rcases o with o|o|o <;> simp [dfo _ o,p.ne',smom] at H ⊢ <;> exact H
  --> o : ¬(a % 2 = 1 ∨ b % 2 = 1 ∨ c % 2 = 1)
  obtain ⟨a,rfl⟩ : 2∣a := by omega
  --> ⊢ ∫ (w : ↑Sp), ↑(mo (2 * a) b c) ↑w ∂sg = 4 * π / 10395 * smom (2 * a) b c
  obtain ⟨b,rfl⟩ : 2∣b := by omega
  --> ⊢ ∫ (w : ↑Sp), ↑(mo (2 * a) (2 * b) c) ↑w ∂sg = 4 * π / 10395 * smom (2 * a) (2 * b) c
  obtain ⟨c,rfl⟩ : 2∣c := by omega
  --> ⊢ ∫ (w : ↑Sp), ↑(mo (2 * a) (2 * b) (2 * c)) ↑w ∂sg = 4 * π / 10395 * smom (2 * a) (2 * b) (2 * c)
  rw [smom,if_pos (by omega)]
  --> ⊢ … = 4 * π / 10395 * (df (2 * a) * df (2 * b) * df (2 * c) * (10395 / df (2 * a + 2 * b + 2 * c + 2)))
  rw [show 2*a+2*b+2*c+2=2*(a+b+c+1) by ring] at H ⊢
  --> H : … = … * ∫ (r : ℝ) in Set.Ioi 0, p1 (2 * (a + b + c + 1)) 1 0 r
  --> ⊢ … = 4 * π / 10395 * (… * (10395 / df (2 * (a + b + c + 1))))
  rw [hmom one_pos] at H
  --> H : … = … * rm (a + b + c + 1) 1
  have := dfp (a+b+c+1)
  --> this : 0 < df (2 * (a + b + c + 1))
  simp [rm,rm0,pow_add] at H
  --> H : √π * df (2 * a) / 2 ^ a * (√π * df (2 * b) / 2 ^ b) * (√π * df (2 * c) / 2 ^ c) = … * (df (2 * (a + b + c + 1)) * √π / 2 / (2 ^ a * 2 ^ b * 2 ^ c * 2))
  field_simp at H ⊢; rw [sq_sqrt pi_pos.le] at H; /-> H : π * df (2 * a) * df (2 * b) * df (2 * c) * 2 ^ 2 = … * df (2 * (a + b + c + 1))  ⊢ (∫ (w : ↑Sp), ↑(mo (2 * a) (2 * b) (2 * c)) ↑w ∂sg) * df (2 * (a + b + c + 1)) = … * 4 * π -/ linarith
lemma SSm (a b c i j k) : SS (mo a b c) (mo i j k)=4*π/10395*smom (a+i) (b+j) (c+k) := by rw [← smomE,SSe]; congr 1; ext w; simp only [moe]; /-> w : ↑Sp  ⊢ (↑w).ofLp 0 ^ a * (↑w).ofLp 1 ^ b * (↑w).ofLp 2 ^ c * ((↑w).ofLp 0 ^ i * (↑w).ofLp 1 ^ j * (↑w).ofLp 2 ^ k) = (↑w).ofLp 0 ^ (a + i) * (↑w).ofLp 1 ^ (b + j) * (↑w).ofLp 2 ^ (c + k) -/ ring
def YY (a : ℕ) : C1 := lc (Yn a) (Yq a) fun h => mo (Ye a h 0) (Ye a h 1) (Ye a h 2)
lemma lcC (n c) (f : ℕ → C1) (x) : (lc n c f).1 x=∑ i∈range n, c i*(f i).1 x := by simp [lc]
lemma lcm' {V W : Type} [AddCommGroup V] [Module ℝ V] [AddCommGroup W] [Module ℝ W] (L : V →ₗ[ℝ] W) (n c f) : L (lc n c f)=lc n c fun i => L (f i) := by simp [lc]
lemma lcH (n c) (f : ℕ → H1) (x) : (lc n c f).1 x=∑ i∈range n, c i*(f i).1 x := by simp [lc]
lemma lcF (n c) (f : ℕ → Space → ℝ) (x) : lc n c f x=∑ i∈range n, c i*f i x := by simp [lc]
lemma YYm (a i j k) : SS (YY a) (mo i j k)=4*π/10395*YM a i j k/√(4*π/10395*YG a a) := by
  simp only [YY,lcl,SSm,YM,Yq,mul_sum,sum_div]; /-> ⊢ ∑ i_1 ∈ range (Yn a), Yc a i_1 / √(4 * π / 10395 * YG a a) * (4 * π / 10395 * smom (Ye a i_1 0 + i) (Ye a i_1 1 + j) (Ye a i_1 2 + k)) = ∑ i_1 ∈ range (Yn a), 4 * π / 10395 * (Yc a i_1 * smom (Ye a i_1 0 + i) (Ye a i_1 1 + j) (Ye a i_1 2 + k)) / √(4 * π / 10395 * YG a a) -/ exact sum_congr rfl fun _ _ => by ring
lemma sdm (n m : ℕ) (f : ℕ → ℕ → ℝ) : ∑ z∈range (n*m), f (z/m) (z%m)=∑ i∈range n, ∑ j∈range m, f i j := by
  induction n with
  | zero => simp
  | succ n ih =>
    rw [Nat.succ_mul,sum_range_add,ih,sum_range_succ]; congr 1
    refine sum_congr rfl fun j h => ?_
    have h := mem_range.1 h
    simp [Nat.mod_eq_of_lt h,mul_comm n,Nat.mul_add_div (show 0< m by omega),Nat.div_eq_of_lt h]
def Rad (c A k l i : ℕ) (u : ℝ) := ∑ m∈range (tn c k l), tc c A k l i m*(u^tp c k l m*exp (-te c A k l m*u))
def RF' (c A k i : ℕ) (x : Space) := (YY (fy c i)).1 x*Rad c A k (Yl (fy c i)) i (‖x‖^2)
lemma tep (c A k l m) : 0< te c A k l m := by
  have this (k m) : 0< te0 c A k l m := by unfold te0 be ut; /-> ⊢ 0 < if k < 2 then rexp (lbe c A k l m) else if k < 4 then rexp (lbe c A (k - 2) l (m / 2)) else rexp (lut c A (m / nb c 0 l)) + rexp (lbe c A 0 l (m % nb c 0 l)) -/ split_ifs <;> positivity
  unfold te; /-> ⊢ 0 < if k < 5 then te0 c A k l m else if m < tn0 c 4 l then te0 c A 4 l m else te0 c A 3 l (m - tn0 c 4 l) -/ split_ifs <;> apply this
def bf (c A k : ℕ) (P : Space) (i : ℕ) : DK (mu c) := lc (nb c k (Yl (fy c i))*Yn (fy c i)) (fun z => bc c A k i (z/Yn (fy c i))*Yq (fy c i) (z%Yn (fy c i))) fun z => prim _ fun d => ⟨Ye (fy c i) (z%Yn (fy c i)) d,lbe c A k (Yl (fy c i)) (z/Yn (fy c i)),P d⟩
lemma fog (μ l) (e : ℕ → ℕ) (P x : Space) : (fo (prim μ fun d => ⟨e d,l,P d⟩)).1 (P+x)=(mo (e 0) (e 1) (e 2)).1 x*exp (-exp l*‖x‖^2) := by
  simp only [nsq,mul_sum,exp_sum]; simp [fop,Fin.prod_univ_three,Q1.f,p1,moe]; /-> ⊢ x.ofLp 0 ^ e 0 * rexp (-(rexp l * x.ofLp 0 ^ 2)) * (x.ofLp 1 ^ e 1 * rexp (-(rexp l * x.ofLp 1 ^ 2))) * (x.ofLp 2 ^ e 2 * rexp (-(rexp l * x.ofLp 2 ^ 2))) = x.ofLp 0 ^ e 0 * x.ofLp 1 ^ e 1 * x.ofLp 2 ^ e 2 * (rexp (-(rexp l * x.ofLp 0 ^ 2)) * rexp (-(rexp l * x.ofLp 1 ^ 2)) * rexp (-(rexp l * x.ofLp 2 ^ 2))) -/ ring
lemma kog (μ l) (e : ℕ → ℕ) (P x : Space) : ko (prim μ fun d => ⟨e d,l,P d⟩) (P+x)=((mo (e 0) (e 1) (e 2)).1 x*(exp l*(2*(e 0+e 1+e 2:ℕ)+3)+μ-2*exp l^2*‖x‖^2)-(lap (e 0) (e 1) (e 2)).1 x/2)*exp (-exp l*‖x‖^2) := by
  simp only [nsq,mul_sum,exp_sum]; simp [kop,pK,Fin.prod_univ_three,Fin.sum_univ_three,Q1.D,dn,dc,dw,sum_range_succ,p1,moe,lap]; ring
lemma bf0 (c A k P i x) (hk : k<2) : (fo (bf c A k P i)).1 (P+x)=RF' c A k i x := by
  rw [bf,lcm']; simp only [lcH,fog,RF',Rad,tn,tc,tp,te,tn0,tc0,tp0,te0,hk,show k<5 by omega,if_true,YY,lcC,be]
  rw [mul_comm (Finset.sum _ _),sum_mul_sum,← sdm]; exact sum_congr rfl fun _ _ => by ring
lemma RF4 (c A i x) : RF' c A 4 i x=Uc c A (‖x‖^2)*RF' c A 0 i x := by
  unfold RF'; rw [mul_left_comm]; congr 1
  --> ⊢ Rad c A 4 (Yl (fy c i)) i (‖x‖ ^ 2) = Uc c A (‖x‖ ^ 2) * Rad c A 0 (Yl (fy c i)) i (‖x‖ ^ 2)
  rw [Uc,Rad,Rad,sum_mul_sum,← sdm]; refine sum_congr rfl fun _ _ => ?_
  --> x✝ : x✝¹ ∈ range (NU * tn c 0 (Yl (fy c i)))
  --> ⊢ tc c A 4 (Yl (fy c i)) i x✝¹ * ((‖x‖ ^ 2) ^ tp c 4 (Yl (fy c i)) x✝¹ * rexp (-te c A 4 (Yl (fy c i)) x✝¹ * ‖x‖ ^ 2)) = uc c A (x✝¹ / tn c 0 (Yl (fy c i))) * rexp (-ut c A (x✝¹ / tn c 0 (Yl (fy c i))) * ‖x‖ ^ 2) * (tc c A 0 (Yl (fy c i)) i (x✝¹ % tn c 0 (Yl (fy c i))) * ((‖x‖ ^ 2) ^ tp c 0 (Yl (fy c i)) (x✝¹ % tn c 0 (Yl (fy c i))) * rexp (-te c A 0 (Yl (fy c i)) (x✝¹ % tn c 0 (Yl (fy c i))) * ‖x‖ ^ 2)))
  simp [tn,tc,tp,te,tn0,tc0,tp0,te0,add_mul,exp_add]; ring
lemma RF5 (c A i x) : RF' c A 5 i x=RF' c A 4 i x-RF' c A 3 i x := by
  unfold RF'; rw [← mul_sub]; congr 1
  --> ⊢ Rad c A 5 (Yl (fy c i)) i (‖x‖ ^ 2) = Rad c A 4 (Yl (fy c i)) i (‖x‖ ^ 2) - Rad c A 3 (Yl (fy c i)) i (‖x‖ ^ 2)
  simp only [Rad,tn,tc,tp,te,Nat.reduceLT,lt_irrefl,if_true,if_false,sum_range_add,sub_eq_add_neg,← sum_neg_distrib]
  congr 1 <;> refine sum_congr rfl fun m h => ?_ <;> simp [mem_range.1 h]
section
variable (F : Facts)
include F
lemma Yon : ∀ a<36, ∀ b<36, SS (YY a) (YY b)=if a=b then 1 else 0 := by
  intro a ha b hb
  --> a : ℕ;  ha : a < 36;  b : ℕ;  hb : b < 36
  obtain ⟨-,p,o,-⟩ := F.1.1 a ha
  --> p : 0 < YG a a;  o : ∀ b < 36, a = b ∨ YG a b = 0
  have : SS (YY a) (YY b)=4*π/10395*YG a b/(√(4*π/10395*YG a a)*√(4*π/10395*YG b b)) := by
    rw [YY.eq_1 b,lcr,YG.eq_1 a b]; simp only [YYm,Yq,mul_sum,sum_div]; /-> ⊢ ∑ i ∈ range (Yn b), Yc b i / √(4 * π / 10395 * YG b b) * (4 * π / 10395 * YM a (Ye b i 0) (Ye b i 1) (Ye b i 2) / √(4 * π / 10395 * YG a a)) = ∑ i ∈ range (Yn b), 4 * π / 10395 * (Yc b i * YM a (Ye b i 0) (Ye b i 1) (Ye b i 2)) / … -/ exact sum_congr rfl fun _ _ => by ring
  rw [this]; split_ifs with e
  --> e : a = b  ⊢ 4 * π / 10395 * YG a b / (√(4 * π / 10395 * YG a a) * √(4 * π / 10395 * YG b b)) = 1
  · subst e; /-> hb : a < 36;  this : (SS (YY a)) (YY a) = 4 * π / 10395 * YG a a / (√(4 * π / 10395 * YG a a) * √(4 * π / 10395 * YG a a))  ⊢ 4 * π / 10395 * YG a a / (√(4 * π / 10395 * YG a a) * √(4 * π / 10395 * YG a a)) = 1 -/ rw [mul_self_sqrt (by positivity),div_self (by positivity)]
  --> e : ¬a = b  ⊢ 4 * π / 10395 * YG a b / (√(4 * π / 10395 * YG a a) * √(4 * π / 10395 * YG b b)) = 0
  · simp [(o b hb).resolve_left e]
lemma Ydeg {a h} (ha : a<36) (hh : h∈range (Yn a)) : Ye a h 0+Ye a h 1+Ye a h 2=Yl a := (F.1.1 a ha).2.2.2.1 h (mem_range.1 hh)
lemma Ylap {a} (ha : a<36) : lc (Yn a) (Yq a) (fun h => lap (Ye a h 0) (Ye a h 1) (Ye a h 2))=0 := by
  obtain ⟨l,-,-,-,z⟩ := F.1.1 a ha
  --> l : Yl a < 6;  z : ∀ z < 216, ∑ h ∈ range (Yn a), Yc a h * lapc (Ye a h 0) (Ye a h 1) (Ye a h 2) z = 0
  let M (z : ℕ) := mo (z/36) (z/6%6) (z%6)
  have m (a b c) (h : a+b+c<6) : mo a b c=∑ z∈range 216, ind a b c z•M z := by
    simp only [ind,Nat.cast_ite,Nat.cast_one,Nat.cast_zero,ite_smul,one_smul,zero_smul,sum_ite_eq',mem_range]
    --> ⊢ mo a b c = if a * 36 + b * 6 + c < 216 then M (a * 36 + b * 6 + c) else 0
    rw [if_pos (by omega)]; unfold M; /-> ⊢ mo a b c = mo ((a * 36 + b * 6 + c) / 36) ((a * 36 + b * 6 + c) / 6 % 6) ((a * 36 + b * 6 + c) % 6) -/ congr 1 <;> omega
  have e (a b c) (h : a+b+c<6) : lap a b c=∑ z∈range 216, lapc a b c z•M z := by
    simp only [lapc,add_smul,mul_smul,sum_add_distrib,← smul_sum]
    --> ⊢ lap a b c = ↑(a * (a - 1)) • ∑ x ∈ range 216, ind (a - 2) b c x • M x + ↑(b * (b - 1)) • ∑ x ∈ range 216, ind a (b - 2) c x • M x + ↑(c * (c - 1)) • ∑ x ∈ range 216, ind a b (c - 2) x • M x
    rw [← m,← m,← m,lap] <;> omega
  rw [lc,sum_congr rfl fun h hh => by rw [e _ _ _ (Ydeg F ha hh ▸ l)]]
  --> ⊢ ∑ h ∈ range (Yn a), Yq a h • ∑ z ∈ range 216, lapc (Ye a h 0) (Ye a h 1) (Ye a h 2) z • M z = 0
  simp only [smul_sum,smul_smul]; rw [sum_comm]
  --> ⊢ ∑ y ∈ range 216, ∑ x ∈ range (Yn a), (Yq a x * lapc (Ye a x 0) (Ye a x 1) (Ye a x 2) y) • M y = 0
  refine sum_eq_zero fun i hi => ?_
  --> i : ℕ;  hi : i ∈ range 216
  --> ⊢ ∑ x ∈ range (Yn a), (Yq a x * lapc (Ye a x 0) (Ye a x 1) (Ye a x 2) i) • M i = 0
  simp only [← sum_smul,Yq,div_mul_eq_mul_div (Yc _ _),← sum_div,z i (mem_range.1 hi),zero_div,zero_smul]
lemma Yev (a) (ha : a<36) (G) : EE (YY a) G=Yl a*(Yl a+1)*SS (YY a) G := by
  have : SS (0:C1) G=0 := by simp
  rw [← sub_zero (_*SS _ _),← this,← Ylap F ha]
  --> ⊢ (EE (YY a)) G = … - (SS (lc (Yn a) (Yq a) fun h => lap (Ye a h 0) (Ye a h 1) (Ye a h 2))) G
  simp only [YY,lcl,mul_sum,← sum_sub_distrib]
  --> ⊢ ∑ i ∈ range (Yn a), Yq a i * (EE (mo (Ye a i 0) (Ye a i 1) (Ye a i 2))) G = ∑ x ∈ range (Yn a), (↑(Yl a) * (↑(Yl a) + 1) * (Yq a x * (SS (mo (Ye a x 0) (Ye a x 1) (Ye a x 2))) G) - Yq a x * (SS (lap (Ye a x 0) (Ye a x 1) (Ye a x 2))) G)
  exact sum_congr rfl fun h hh => by rw [moE,← Ydeg F ha hh]; push_cast; ring
lemma Yco (G) (h : ∀ a<36, SS (YY a) G=0) : Yl 36*(Yl 36+1)*SS G G ≤ EE G G := by
  refine poin _ G fun i j k l => ?_
  --> i j k : ℕ;  l : i + j + k < Yl 36  ⊢ (SS (mo i j k)) G = 0
  rw [F.1.2] at l
  --> l : i + j + k < 6
  have P := (F.2.1 i (by omega) j (by omega) k (by omega)).resolve_left (by omega)
  --> P : ∑ a ∈ range 36, YM a i j k ^ 2 * (1330560 / YG a a) = 1330560 * smom (i + i) (j + j) (k + k)
  simp only [← mul_div_assoc,mul_div_right_comm (YM _ _ _ _^2),← sum_mul] at P
  --> P : (∑ i_1 ∈ range 36, YM i_1 i j k ^ 2 / YG i_1 i_1) * 1330560 = 1330560 * smom (i + i) (j + j) (k + k)
  replace P : ∑ a∈range 36, YM a i j k^2/YG a a=smom (i+i) (j+j) (k+k) := by linarith
  set y := lc 36 (fun a => SS (YY a) (mo i j k)) YY
  have z (G) (h : ∀ a<36, SS (YY a) G=0) : SS (mo i j k-y) G=SS (mo i j k) G := by
    bl; /-> ⊢ (SS (mo i j k)) G - (SS y) G = (SS (mo i j k)) G -/ rw [lcl,sum_eq_zero fun a ha => by simp [h a (mem_range.1 ha)],sub_zero]
  rw [← z G h]; apply SSp.z
  --> ⊢ (SS (mo i j k - y)) (mo i j k - y) = 0
  rw [z]
  --> ⊢ (SS (mo i j k)) (mo i j k - y) = 0
  · bl; rw [SSp.s _ y,lcl,SSm,← P,mul_sum,sub_eq_zero]
    --> ⊢ ∑ i_1 ∈ range 36, 4 * π / 10395 * (YM i_1 i j k ^ 2 / YG i_1 i_1) = ∑ i_1 ∈ range 36, (SS (YY i_1)) (mo i j k) * (SS (YY i_1)) (mo i j k)
    refine sum_congr rfl fun a ha => ?_
    --> a : ℕ;  ha : a ∈ range 36
    --> ⊢ 4 * π / 10395 * (YM a i j k ^ 2 / YG a a) = (SS (YY a)) (mo i j k) * (SS (YY a)) (mo i j k)
    have := (F.1.1 a (mem_range.1 ha)).2.1
    --> this : 0 < YG a a
    rw [← sq,YYm,div_pow,sq_sqrt (by positivity)]; /-> ⊢ 4 * π / 10395 * (YM a i j k ^ 2 / YG a a) = (4 * π / 10395 * YM a i j k) ^ 2 / (4 * π / 10395 * YG a a) -/ field_simp
  --> ⊢ ∀ a < 36, (SS (YY a)) (mo i j k - y) = 0
  · intro a ha
    --> a : ℕ;  ha : a < 36
    bl; rw [lcr,sum_congr rfl fun b hb => by rw [Yon F a ha b (mem_range.1 hb)]]; /-> ⊢ ((SS (YY a)) (mo i j k) - ∑ b ∈ range 36, (SS (YY b)) (mo i j k) * if a = b then 1 else 0) = 0 -/ simp [ha]
lemma bf1 (c A k P i x) (hk : k<2) (hi : fy c i<36) : ko (bf c A k P i) (P+x)=RF' c A (k+2) i x := by
  have L := congrArg (fun f : C1 => f.1 x) (Ylap F hi)
  --> L : ↑(lc (Yn (fy c i)) (Yq (fy c i)) fun h => lap (Ye (fy c i) h 0) (Ye (fy c i) h 1) (Ye (fy c i) h 2)) x = ↑0 x
  simp only [lcC] at L
  --> L : ∑ i_1 ∈ range (Yn (fy c i)), Yq (fy c i) i_1 * ↑(lap (Ye (fy c i) i_1 0) (Ye (fy c i) i_1 1) (Ye (fy c i) i_1 2)) x = ↑0 x
  rw [bf,lcm']; simp only [lcF,kog,RF',Rad,tn,tc,tp,te,tn0,tc0,tp0,te0,show ¬k+2<2 by omega,show k+2<4 by omega,show k+2<5 by omega,if_true,if_false,Nat.add_sub_cancel]
  generalize fy c i=a at *
  --> a : ℕ;  hi : a < 36
  --> L : ∑ i ∈ range (Yn a), Yq a i * ↑(lap (Ye a i 0) (Ye a i 1) (Ye a i 2)) x = ↑0 x  ⊢ (long)
  rw [sdm _ _ fun m h => bc c A k i m*Yq a h*(((mo (Ye a h 0) (Ye a h 1) (Ye a h 2)).1 x*(exp (lbe c A k (Yl a) m)*(2*(Ye a h 0+Ye a h 1+Ye a h 2:ℕ)+3)+mu c-2*exp (lbe c A k (Yl a) m)^2*‖x‖^2)-(lap (Ye a h 0) (Ye a h 1) (Ye a h 2)).1 x/2)*exp (-exp (lbe c A k (Yl a) m)*‖x‖^2)),
    sdm _ _ fun m h => bc c A k i m*(if h=0 then be c A k (Yl a) m*(2*Yl a+3:ℕ)+mu c else -2*be c A k (Yl a) m^2)*((‖x‖^2)^h*exp (-be c A k (Yl a) m*‖x‖^2)),mul_sum]
  refine sum_congr rfl fun m _ => ?_
  --> m : ℕ;  x✝ : m ∈ range (nb c k (Yl a))  ⊢ (long)
  rw [← sub_zero ((YY a).1 x*_),← mul_zero (bc c A k i m*exp (-be c A k (Yl a) m*‖x‖^2)/2),← show _=(0:ℝ) from L,YY,lcC,sum_mul,mul_sum,← sum_sub_distrib]
  refine sum_congr rfl fun h hh => ?_
  --> h : ℕ;  hh : h ∈ range (Yn a)  ⊢ (long)
  rw [Ydeg F hi hh]; simp [sum_range_succ,be]; ring
lemma gram (c A q i j) (P : Space) (hi : fy c i<36) (hj : fy c j<36) {f g} (lf : L2 f) (lg : L2 g) (ef : ∀ x, f (P+x)=RF' c A (kl q) i x) (eg : ∀ x, g (P+x)=RF' c A (kr q) j x) : ∫ x, f x*g x=RG c A q i j := by
  have I := (lf.i lg).comp_add_left P
  --> I : Integrable (fun t => f (P + t) * g (P + t)) volume
  have h {a} (ha : a<36) (r : ℝ) (x) : (YY a).1 (r•x)=r^Yl a*(YY a).1 x := by
    simp only [YY,lcC,mul_sum]; /-> ⊢ ∑ i ∈ range (Yn a), Yq a i * ↑(mo (Ye a i 0) (Ye a i 1) (Ye a i 2)) (r • x) = ∑ i ∈ range (Yn a), r ^ Yl a * (Yq a i * ↑(mo (Ye a i 0) (Ye a i 1) (Ye a i 2)) x) -/ exact sum_congr rfl fun h hh => by rw [moh,Ydeg F ha hh]; /-> h : ℕ;  hh : h ∈ range (Yn a)  ⊢ Yq a h * (r ^ Yl a * ↑(mo (Ye a h 0) (Ye a h 1) (Ye a h 2)) x) = r ^ Yl a * (Yq a h * ↑(mo (Ye a h 0) (Ye a h 1) (Ye a h 2)) x) -/ ring
  rw [← integral_add_left_eq_self _ P]
  --> ⊢ ∫ (x : Space), f (P + x) * g (P + x) ∂volume = RG c A q i j
  simp only [ef,eg,RF',mul_mul_mul_comm _ (Rad _ _ _ _ _ _)] at I ⊢
  --> I : Integrable (fun t => ↑(YY (fy c i)) t * ↑(YY (fy c j)) t * (Rad c A (kl q) (Yl (fy c i)) i (‖t‖ ^ 2) * Rad c A (kr q) (Yl (fy c j)) j (‖t‖ ^ 2))) volume
  --> ⊢ ∫ (x : Space), ↑(YY (fy c i)) x * ↑(YY (fy c j)) x * (Rad c A (kl q) (Yl (fy c i)) i (‖x‖ ^ 2) * Rad c A (kr q) (Yl (fy c j)) j (‖x‖ ^ 2)) ∂volume = RG c A q i j
  rw [homI (R:=fun u => Rad c A (kl q) _ i u*Rad c A (kr q) _ j u) (Yl (fy c i)+Yl (fy c j)) (fun r x => by rw [h hi,h hj]; ring) I,← SSe,Yon F _ hi _ hj,RG]
  --> ⊢ (if fy c i = fy c j then 1 else 0) * ∫ (r : ℝ) in Set.Ioi 0, r ^ (Yl (fy c i) + Yl (fy c j) + 2) * (Rad c A (kl q) (Yl (fy c i)) i (r ^ 2) * Rad c A (kr q) (Yl (fy c j)) j (r ^ 2)) = if fy c i = fy c j then ∑ m ∈ range (tn c (kl q) (Yl (fy c i))), tc c A (kl q) (Yl (fy c i)) i m * RH c A q j m else 0
  split_ifs with e
  swap; /-> e : ¬fy c i = fy c j  ⊢ 0 * ∫ (r : ℝ) in Set.Ioi 0, r ^ (Yl (fy c i) + Yl (fy c j) + 2) * (Rad c A (kl q) (Yl (fy c i)) i (r ^ 2) * Rad c A (kr q) (Yl (fy c j)) j (r ^ 2)) = 0 -/ simp
  --> e : fy c i = fy c j
  --> ⊢ 1 * ∫ (r : ℝ) in Set.Ioi 0, r ^ (Yl (fy c i) + Yl (fy c j) + 2) * (Rad c A (kl q) (Yl (fy c i)) i (r ^ 2) * Rad c A (kr q) (Yl (fy c j)) j (r ^ 2)) = ∑ m ∈ range (tn c (kl q) (Yl (fy c i))), tc c A (kl q) (Yl (fy c i)) i m * RH c A q j m
  rw [one_mul,e]
  --> ⊢ ∫ (r : ℝ) in Set.Ioi 0, r ^ (Yl (fy c j) + Yl (fy c j) + 2) * (Rad c A (kl q) (Yl (fy c j)) i (r ^ 2) * …) = ∑ m ∈ range (tn c (kl q) (Yl (fy c j))), tc c A (kl q) (Yl (fy c j)) i m * RH c A q j m
  conv_rhs => rw [sum_congr rfl fun m hm => congrArg (tc c A (kl q) (Yl (fy c j)) i m*·) (show RH c A q j m=_ from if_pos (mem_range.1 hm))]
  --> ⊢ … = ∑ m ∈ range (tn c (kl q) (Yl (fy c j))), tc c A (kl q) (Yl (fy c j)) i m * ∑ z ∈ range (tn c (kr q) (Yl (fy c j))), tc c A (kr q) (Yl (fy c j)) j z * rm (Yl (fy c j) + 1 + tp c (kl q) (Yl (fy c j)) m + tp c (kr q) (Yl (fy c j)) z) (te c A (kl q) (Yl (fy c j)) m + te c A (kr q) (Yl (fy c j)) z)
  simp only [← hmom (add_pos (tep _ _ _ _ _) (tep _ _ _ _ _)),mul_sum,← integral_const_mul]
  --> ⊢ … = ∑ x ∈ range (tn c (kl q) (Yl (fy c j))), ∑ x_1 ∈ range (tn c (kr q) (Yl (fy c j))), ∫ (a : ℝ) in Set.Ioi 0, tc c A (kl q) (Yl (fy c j)) i x * (tc c A (kr q) (Yl (fy c j)) j x_1 * p1 (2 * (Yl (fy c j) + 1 + tp c (kl q) (Yl (fy c j)) x + tp c (kr q) (Yl (fy c j)) x_1)) (te c A (kl q) (Yl (fy c j)) x + te c A (kr q) (Yl (fy c j)) x_1) 0 a)
  rw [← ints2 _ _ _ fun _ _ => (((p1i _ (add_pos (tep _ _ _ _ _) (tep _ _ _ _ _)) _).const_mul _).const_mul _).restrict]
  --> ⊢ … = ∫ (x : ℝ) in Set.Ioi 0, ∑ i_1 ∈ range (tn c (kl q) (Yl (fy c j))), ∑ j_1 ∈ range (tn c (kr q) (Yl (fy c j))), tc c A (kl q) (Yl (fy c j)) i i_1 * (tc c A (kr q) (Yl (fy c j)) j j_1 * p1 (2 * (Yl (fy c j) + 1 + tp c (kl q) (Yl (fy c j)) i_1 + tp c (kr q) (Yl (fy c j)) j_1)) (te c A (kl q) (Yl (fy c j)) i_1 + te c A (kr q) (Yl (fy c j)) j_1) 0 x)
  congr 1; ext r; rw [Rad,Rad,sum_mul_sum]; simp only [mul_sum]
  --> r : ℝ  ⊢ (long)
  refine sum_congr rfl fun _ _ => sum_congr rfl fun _ _ => ?_
  --> x✝² : x✝³ ∈ range (tn c (kl q) (Yl (fy c j)));  x✝ : x✝¹ ∈ range (tn c (kr q) (Yl (fy c j)))
  --> ⊢ (long)
  simp only [p1,sub_zero,neg_add,add_mul,exp_add]; ring
lemma atom (c A P) (hc : c<NC) (hA : A<3) : AtB (KF (mu c)) (UF (UW c A P)) (nf c) (fun i => fo (bf c A 0 P i)) (tt c A) (ea c A) (nv c A) := by
  obtain ⟨e0,g1,g2,t0,Un,y,ric,P1,P2⟩ := F.2.2.1.2 c hc A hA
  --> e0 : 0 < eps c A;  g1 : 0 < gm1 c A;  g2 : 0 < gm2 c A;  t0 : 0 < tt c A
  --> Un : ∀ a < 37, Ug c A (Yl a) NR ≤ eps c A * mu c;  y : ∀ i < nf c, fy c i < 36
  --> P1 : psd (nn c A) fun k l => ∑ i ∈ range (nf c), CC c A k i * CH c A l i - if k = l then 1e-9 else 0
  --> P2 : psd (nf c) fun i j => (if i = j then tt c A * tt c A / nv c A i else 0) - tt c A * RG c A 3 i j - Rs c A i j / gm2 c A
  let φ (i) := fo (bf c A 0 P i)
  let χ (i) := fo (bf c A 1 P i)
  have hK := KFp (mup c); have m0 := mup c
  --> hK : PF (KF (mu c));  m0 : 0 < mu c
  let r (i x) := (UW c A P).f x*(φ i).1 x-ko (bf c A 1 P i) x
  have lu (i) := (UW c A P).l (Hl (φ i))
  --> lu : ∀ (i : ℕ), L2 fun x => (UW c A P).f x * ↑(φ i) x
  have lr (i) : L2 (r i) := ⟨(lu i).1.sub (kol _).1,(lu i).2.sub (kol _).2⟩
  have eu (i x) : (UW c A P).f (P+x)*(φ i).1 (P+x)=RF' c A 4 i x := by rw [RF4,bf0 _ _ _ _ _ _ two_pos]; /-> ⊢ (UW c A P).f (P + x) * RF' c A 0 i x = Uc c A (‖x‖ ^ 2) * RF' c A 0 i x -/ simp [UW]
  have er (i) (hi : i< nf c) (x) : r i (P+x)=RF' c A 5 i x := by rw [RF5,← eu,← bf1 F c A 1 P i x one_lt_two (y i hi)]
  have GK (q k l) (a : kl q=k+2) (b : kr q=l) (hk : k<2) (hl : l<2) (i) (hi : i< nf c) (j) (hj : j< nf c) : RG c A q i j=KF (mu c) (fo (bf c A k P i)) (fo (bf c A l P j)) := by
    rw [koe,gram F c A q i j P (y i hi) (y j hj) (kol _) (Hl _) (fun x => a ▸ bf1 F _ _ _ _ _ _ hk (y i hi)) (fun x => b ▸ bf0 _ _ _ _ _ _ (b ▸ hl))]
  have G0 := GK 0 0 0 rfl rfl two_pos two_pos
  --> G0 : ∀ i < nf c, ∀ j < nf c, RG c A 0 i j = ((KF (mu c)) (fo (bf c A 0 P i))) (fo (bf c A 0 P j))
  have G1 := GK 1 0 1 rfl rfl two_pos one_lt_two
  --> G1 : ∀ i < nf c, ∀ j < nf c, RG c A 1 i j = ((KF (mu c)) (fo (bf c A 0 P i))) (fo (bf c A 1 P j))
  have G2 := GK 2 1 1 rfl rfl one_lt_two one_lt_two
  --> G2 : ∀ i < nf c, ∀ j < nf c, RG c A 2 i j = ((KF (mu c)) (fo (bf c A 1 P i))) (fo (bf c A 1 P j))
  have G3 (i) (hi : i< nf c) (j) (hj : j< nf c) : RG c A 3 i j=UF (UW c A P) (φ i) (φ j) := (gram F c A 3 i j P (y i hi) (y j hj) (lu i) (Hl _) (eu i) fun x => bf0 _ _ _ _ _ _ two_pos).symm
  let ξ (i) := χ i-lc (nf c) (RG c A 3 i) φ
  have kx (i) (hi : i< nf c) (j) (hj : j< nf c) : KX c A i j=KF (mu c) (φ i) (ξ j) := by
    rw [KX,map_sub,lcr,G1 i hi j hj]; congr 1; /-> ⊢ ∑ k ∈ range (nf c), RG c A 3 j k * RG c A 0 i k = ∑ i_1 ∈ range (nf c), RG c A 3 j i_1 * ((KF (mu c)) (φ i)) (φ i_1) -/ exact sum_congr rfl fun k hk => by rw [G0 i hi k (mem_range.1 hk)]
  have RR (d) : qf (nf c) (Rs c A) d=KF (mu c) (lc (nf c) d ξ) (lc (nf c) d ξ)/0.9+(∫ x, (∑ i∈range (nf c), d i*r i x)*∑ i∈range (nf c), d i*r i x)/(0.1*mu c) := by
    rw [isum2 _ _ _ _ _ _ fun i j => (lr i).i (lr j),lcq,← qfv]
    --> ⊢ qf (nf c) (Rs c A) d = qf (nf c) (fun i j => ((KF (mu c)) (ξ i)) (ξ j) / 0.9) d + (∑ i ∈ range (nf c), d i * ∑ j ∈ range (nf c), d j * ∫ (x : Space), r i x * r j x) / (0.1 * mu c)
    simp only [qf,mul_sum,sum_div,← sum_add_distrib]
    --> ⊢ ∑ i ∈ range (nf c), ∑ j ∈ range (nf c), d i * Rs c A i j * d j = ∑ x ∈ range (nf c), ∑ x_1 ∈ range (nf c), (d x * (((KF (mu c)) (ξ x)) (ξ x_1) / 0.9) * d x_1 + d x * (d x_1 * ∫ (x_2 : Space), r x x_2 * r x_1 x_2) / (0.1 * mu c))
    refine sum_congr rfl fun i hi => sum_congr rfl fun j hj => ?_
    --> i : ℕ;  hi : i ∈ range (nf c);  j : ℕ;  hj : j ∈ range (nf c)
    --> ⊢ d i * Rs c A i j * d j = d i * (((KF (mu c)) (ξ i)) (ξ j) / 0.9) * d j + d i * (d j * ∫ (x : Space), r i x * r j x) / (0.1 * mu c)
    rw [mem_range] at hi hj
    --> hi : i < nf c;  hj : j < nf c
    have : KF (mu c) (ξ i) (ξ j)=RG c A 2 i j-∑ k∈range (nf c), RG c A 3 j k*RG c A 1 k i-∑ k∈range (nf c), RG c A 3 i k*KX c A k j := by
      rw [LinearMap.map_sub₂,lcl,map_sub (KF _ (χ i)),lcr,G2 i hi j hj]
      --> ⊢ ((KF (mu c)) (χ i)) (χ j) - ∑ i_1 ∈ range (nf c), RG c A 3 j i_1 * ((KF (mu c)) (χ i)) (φ i_1) - ∑ i_1 ∈ range (nf c), RG c A 3 i i_1 * ((KF (mu c)) (φ i_1)) (ξ j) = ((KF (mu c)) (fo (bf c A 1 P i))) (fo (bf c A 1 P j)) - … - …
      refine congrArg₂ _ (congrArg _ ?_) ?_ <;> refine sum_congr rfl fun k hk => ?_
      --> k : ℕ;  hk : k ∈ range (nf c)
      --> ⊢ RG c A 3 j k * ((KF (mu c)) (χ i)) (φ k) = RG c A 3 j k * RG c A 1 k i
      · rw [G1 k (mem_range.1 hk) i hi,hK.s]
      --> k : ℕ;  hk : k ∈ range (nf c)  ⊢ RG c A 3 i k * ((KF (mu c)) (φ k)) (ξ j) = RG c A 3 i k * KX c A k j
      · rw [kx k (mem_range.1 hk) j hj]
    rw [gram F c A 4 i j P (y i hi) (y j hj) (lr i) (lr j) (er i hi) (er j hj),this,Rs]; /-> ⊢ d i * ((RG c A 2 i j - ∑ k ∈ range (nf c), RG c A 3 j k * RG c A 1 k i - ∑ k ∈ range (nf c), RG c A 3 i k * KX c A k j) / 0.9 + RG c A 4 i j / (0.1 * mu c)) * d j = d i * ((RG c A 2 i j - ∑ k ∈ range (nf c), RG c A 3 j k * RG c A 1 k i - ∑ k ∈ range (nf c), RG c A 3 i k * KX c A k j) / 0.9) * d j + d i * (d j * RG c A 4 i j) / (0.1 * mu c) -/ ring
  intro h g o
  --> h g : ↥H1;  o : ∀ i < nf c, ((KF (mu c)) ((fun i => fo (bf c A 0 P i)) i)) g = 0
  --> ⊢ ((UF (UW c A P)) (h + g)) (h + g) ≤ (1 + tt c A) * ((UF (UW c A P)) h) h - ∑ i ∈ range (nf c), nv c A i * ((UF (UW c A P)) ((fun i => fo (bf c A 0 P i)) i)) h ^ 2 + ea c A * ((KF (mu c)) g) g
  have o' (d) : KF (mu c) (lc (nf c) d φ) g=0 := by rw [lcl]; /-> ⊢ ∑ i ∈ range (nf c), d i * ((KF (mu c)) (φ i)) g = 0 -/ exact sum_eq_zero fun i hi => mul_eq_zero_of_right _ (o i (mem_range.1 hi))
  have res {γ : ℝ} (p : 0<γ) (d) : 2*UF (UW c A P) (lc (nf c) d φ) g ≤ qf (nf c) (Rs c A) d/γ+γ*KF (mu c) g g := by
    have a (i) : HI (fun x => r i x*g.1 x) (UF (UW c A P) (φ i) g-KF (mu c) (ξ i) g) := ((HI.o ((lu i).i (Hl g))).b (.o ((kol (bf c A 1 P i)).i (Hl g)))).c (fun x => sub_mul _ _ _) (by rw [LinearMap.map_sub₂,o',sub_zero,koe,UFe])
    have l := L2.s (range (nf c)) fun i => (lr i).c (d i)
    --> l : L2 fun x => ∑ i ∈ range (nf c), d i * r i x
    have b := ((HI.s (range (nf c)) fun i => (a i).m (d i)).m 2).le (((HI.o (l.i l)).m (10/(γ*mu c))).a ((HI.o ((Hl g).i (Hl g))).m (γ*mu c/10))) fun x => by
      --> x : Space
      --> ⊢ 2 * ∑ i ∈ range (nf c), d i * (r i x * ↑g x) ≤ 10 / (γ * mu c) * ((∑ i ∈ range (nf c), d i * r i x) * ∑ i ∈ range (nf c), d i * r i x) + γ * mu c / 10 * (↑g x * ↑g x)
      simp only [← mul_assoc (d _),← sum_mul]; generalize ∑ i∈range (nf c), d i*r i x=s
      --> s : ℝ  ⊢ 2 * (s * ↑g x) ≤ 10 / (γ * mu c) * (s * s) + γ * mu c / 10 * (↑g x * ↑g x)
      field_simp; /-> ⊢ 2 * s * ↑g x * 10 * γ * mu c ≤ s ^ 2 * 10 ^ 2 + ↑g x ^ 2 * γ ^ 2 * mu c ^ 2 -/ linarith [sq_nonneg (10*s-γ*mu c*g.1 x)]
    --> b : 2 * ∑ i ∈ range (nf c), d i * (((UF (UW c A P)) (φ i)) g - ((KF (mu c)) (ξ i)) g) ≤ (10 / (γ * mu c) * ∫ (x : Space), (∑ i ∈ range (nf c), d i * r i x) * ∑ i ∈ range (nf c), d i * r i x) + γ * mu c / 10 * ∫ (x : Space), ↑g x * ↑g x
    simp only [mul_sub (d _),sum_sub_distrib,← lcl] at b
    --> b : 2 * (((UF (UW c A P)) (lc (nf c) d φ)) g - ((KF (mu c)) (lc (nf c) d ξ)) g) ≤ …
    rw [RR]
    --> ⊢ … ≤ (((KF (mu c)) (lc (nf c) d ξ)) (lc (nf c) d ξ) / 0.9 + (∫ (x : Space), (∑ i ∈ range (nf c), d i * r i x) * ∑ i ∈ range (nf c), d i * r i x) / (0.1 * mu c)) / γ + γ * ((KF (mu c)) g) g
    linear_combination b+hK.y (lc (nf c) d ξ) g (show 0<9/10*γ by positivity)+γ/10*KFl (mu c) g
  refine atT (UFp _) _ φ (Rs c A) _ _ _ _ t0 g h ?_ (res g2) fun x => le_of_le_of_eq (P2 x) (qfc (fun i hi j hj => by beta_reduce; rw [G3 i hi j hj]) x)
  --> ⊢ ((UF (UW c A P)) g) g ≤ (eps c A + gm1 c A) * ((KF (mu c)) g) g
  refine gapT hK (UFp _) (nf c) (nn c A) φ (fun j => SS (YY (ny c A j)) ∘ₗ sc P (rg c A (Yl (ny c A j)) (nk c A j+1))) (Rs c A) (CC c A) _ _ g o' (fun f hf => ?_) (res g1) (η:=0.000000001) (by norm_num) (fun x => le_of_le_of_eq (P1 x) (qfc (fun k _ l _ => ?_) x)) fun d => ?_
  --> f : ↥H1
  --> hf : ∀ j < nn c A, (SS (YY (ny c A j)) ∘ₗ sc P (rg c A (Yl (ny c A j)) (nk c A j + 1))) f = 0
  --> ⊢ ((UF (UW c A P)) f) f ≤ eps c A * ((KF (mu c)) f) f
  · refine count 36 YY (fun a => Yl a*(Yl a+1)) (Yon F) (Yev F) (Yco F) _ _ e0 (fun r => Uc c A (r^2)) (by fun_prop) _ P (by simp [UW]) f fun a ha => ?_
    --> a : ℕ;  ha : a ≤ 36
    --> ⊢ Ric (eps c A) (mu c) (↑(Yl a) * (↑(Yl a) + 1)) (fun r => Uc c A (r ^ 2)) fun r => a < 36 ∧ (SS (YY a)) ((sc P r) f) = 0
    obtain ⟨z,w⟩ := ric a (by omega)
    --> z : ry c A (Yl a) NR ≤ 0
    refine ricc e0 m0.le (by positivity) (by fun_prop) (fun _ => Uc0 _ _ _) (fun r s _ _ => Uca _ _ (by gcongr)) NR (rg c A (Yl a)) _ (rz c A (Yl a)) (F.2.2.1.1 c hc A hA a (by omega)) z (Un a (by omega)) fun k hk => ?_
    --> k : ℕ;  hk : k < NR  ⊢ (long)
    obtain ⟨p,q,u,v⟩ := w k hk
    --> p : 0 ≤ rg c A (Yl a) k;  q : rg c A (Yl a) k < rg c A (Yl a) (k + 1)
    --> u : rj c A (Yl a) k ≤ 0 ∨ a < 36 ∧ (∑ j ∈ range (nn c A), if ny c A j = a ∧ nk c A j = k then 1 else 0) ≠ 0
    --> v : 2 * rg c A (Yl a) (k + 1) ^ 2 * Ug c A (Yl a) k / eps c A ≤ ↑(Yl a) * (↑(Yl a) + 1) + 2 * mu c * rg c A (Yl a) k ^ 2 + min (ry c A (Yl a) k - ry c A (Yl a) k ^ 2 + rg c A (Yl a) k * rsl c A (Yl a) k) (rz c A (Yl a) k - rz c A (Yl a) k ^ 2 + rg c A (Yl a) (k + 1) * rsl c A (Yl a) k)
    --> ⊢ (long)
    refine ⟨p,q,u.imp (by simp [rz]) fun u => ⟨u.1,?_⟩,v⟩
    --> u : a < 36 ∧ (∑ j ∈ range (nn c A), if ny c A j = a ∧ nk c A j = k then 1 else 0) ≠ 0
    --> ⊢ (SS (YY a)) ((sc P (rg c A (Yl a) (k + 1))) f) = 0
    obtain ⟨j,hj,e⟩ := exists_ne_zero_of_sum_ne_zero u.2
    --> j : ℕ;  hj : j ∈ range (nn c A);  e : (if ny c A j = a ∧ nk c A j = k then 1 else 0) ≠ 0
    obtain ⟨rfl,rfl⟩ : ny c A j=a ∧ nk c A j=k := by simpa using e
    --> ⊢ (SS (YY (ny c A j))) ((sc P (rg c A (Yl (ny c A j)) (nk c A j + 1))) f) = 0
    exact hf j (mem_range.1 hj)
  --> x : ℕ → ℝ;  k : ℕ;  x✝¹ : k < nn c A;  l : ℕ;  x✝ : l < nn c A
  --> ⊢ (∑ i ∈ range (nf c), CC c A k i * CH c A l i - if k = l then 1e-9 else 0) = ∑ i ∈ range (nf c), CC c A k i * ∑ j ∈ range (nf c), CC c A l j * (((UF (UW c A P)) (φ i)) (φ j) - eps c A * ((KF (mu c)) (φ i)) (φ j) - Rs c A i j / gm1 c A) - if k = l then 1e-9 else 0
  · beta_reduce; congr 1
    --> ⊢ ∑ i ∈ range (nf c), CC c A k i * CH c A l i = ∑ i ∈ range (nf c), CC c A k i * ∑ j ∈ range (nf c), CC c A l j * (((UF (UW c A P)) (φ i)) (φ j) - eps c A * ((KF (mu c)) (φ i)) (φ j) - Rs c A i j / gm1 c A)
    exact sum_congr rfl fun i hi => congrArg _ (sum_congr rfl fun j hj => by rw [G3 i (mem_range.1 hi) j (mem_range.1 hj),G0 i (mem_range.1 hi) j (mem_range.1 hj)])
  --> d : ℕ → ℝ  ⊢ 0 ≤ qf (nf c) (Rs c A) d / gm1 c A
  · rw [RR]; have := hK.p (lc (nf c) d ξ); simp only [← sq]; /-> this : 0 ≤ ((KF (mu c)) (lc (nf c) d ξ)) (lc (nf c) d ξ)  ⊢ 0 ≤ (((KF (mu c)) (lc (nf c) d ξ)) (lc (nf c) d ξ) / 0.9 + (∫ (x : Space), (∑ i ∈ range (nf c), d i * r i x) ^ 2) / (0.1 * mu c)) / gm1 c A -/ positivity
end
end
section
open Numerics
def pt (x z : ℝ) : Space := !₂[x,0,z]
lemma cenE (p : Space) (A) (k : Fin 3) : cen k (p k) A=Ps p A k := by unfold cen Ps; /-> ⊢ (if A = 0 then if ↑k = 2 then -1.24 else 0 else if A = 1 then if ↑k = 2 then 1.86 else 0 else p.ofLp k) = (if A = 0 then !₂[0, 0, -1.24] else if A = 1 then !₂[0, 0, 1.86] else p).ofLp k -/ fin_cases k <;> split_ifs <;> simp_all
lemma mxs {f g : ℕ → ℕ → ℝ} (h : ∀ u v, v ≤ u → f u v=g u v) (s : ∀ u v, g u v=g v u) (u v) : f (max u v) (min u v)=g u v := by
  rcases le_total u v with k|k
  · simp [k,h,s u v]
  · simp [k,h]
def FM (c : ℕ) (p : Space) (q : ℕ) : DK (mu c) →ₗ[ℝ] DK (mu c) →ₗ[ℝ] ℝ := if q<3 then (UF (UW c q (Ps p q))).compl₁₂ fo fo else if q=3 then (KF (mu c)).compl₁₂ fo fo else mkF volume (fun _ => 1) ko (by simp) (by simp) fun f g => by simpa using (kol f).i (kol g)
lemma FMs (c p q u v) : FM c p q u v=FM c p q v u := by
  unfold FM; split_ifs; /-> h✝ : q < 3  ⊢ (((UF (UW c q (Ps p q))).compl₁₂ fo fo) u) v = (((UF (UW c q (Ps p q))).compl₁₂ fo fo) v) u -/ exacts [(UFp _).s _ _,(KFp (mup c)).s _ _,(mkP (by simp)).s _ _]
lemma FM0 (c p) {q} (h : q<3) (u v) : FM c p q u v=UF (UW c q (Ps p q)) (fo u) (fo v) := by simp [FM,h]
lemma FM3 (c p u v) : FM c p 3 u v=KF (mu c) (fo u) (fo v) := by simp [FM]
lemma FM4 (c p) {q} (h : ¬q<3) (k : q≠3) (u v) : FM c p q u v=∫ x, ko u x*ko v x := by simp [FM,h,k,mkF]
def QQ (c : ℕ) (e : ℕ → ℝ) (u : ℕ) : Q1 := ⟨up c u,ls c (us c u),e (sa c (us c u))⟩
def Pr (c : ℕ) (p : Space) (r : ℕ) := prim (mu c) fun k => QQ c (fun A => Ps p A k) (pu c r k)
def Ph (c : ℕ) (p : Space) (I : ℕ) := lc (ct c I) (cc c I) fun z => Pr c p (cp c I z)
def Bl (c : ℕ) (p : Space) (w : ℕ → ℝ) (t : ℝ) := BD 1 (fun x => ∑ A∈range 3, w A*Uc c A (‖x-Ps p A‖^2)-mu c) t
lemma molB (F : Facts) (c p) (hc : c<NC) (w : ℕ → ℝ) (hw : ∀ A<3, 0 ≤ w A) (he : ∑ A∈range 3, w A*ea c A ≤ 1) (m : ℕ) (X : ℕ → ℕ → ℝ) (t : ℝ) (M : ℕ → ℕ → ℕ → ℝ) (hM : ∀ q I J, M q I J=FM c p q (Ph c p I) (Ph c p J))
    (hp : PD (3*nf c) fun i j => if j ≤ i then M 3 i j+∑ k∈range m, (∑ I∈range (3*nf c), X k I*M 3 I i)*(∑ I∈range (3*nf c), X k I*M 3 I j)-∑ A∈range 3, w A*((1+tt c A)*M A i j-∑ k∈range (nf c), nv c A k*M A i (A*nf c+k)*M A j (A*nf c+k)) else 0)
    (ht : ∑ k∈range m, ∑ J∈range (3*nf c), X k J*∑ I∈range (3*nf c), X k I*M 4 I J ≤ t) : Bl c p w t := by
  simp only [hM,← lcl _ (3*nf c),← lcr _ (3*nf c)] at hp ht
  --> ht : ∑ x ∈ range m, ((FM c p 4) (lc (3 * nf c) (X x) (Ph c p))) (lc (3 * nf c) (X x) (Ph c p)) ≤ t
  have e (A) (hA : A<3) (i) (hi : i< nf c) : Ph c p (A*nf c+i)=bf c A 0 (Ps p A) i := by
    have a : (A*nf c+i)%nf c=i := by simp [Nat.mod_eq_of_lt hi]
    have b : (A*nf c+i)/nf c%3=A := by rw [mul_comm,Nat.mul_add_div (by omega),Nat.div_eq_of_lt hi]; /-> ⊢ (A + 0) % 3 = A -/ omega
    simp only [Ph,bf,lc,ct,cc,Fy,a,b,Pr]
    refine sum_congr rfl fun z hz => congrArg _ (congrArg _ (funext fun k => ?_))
    --> z : ℕ;  hz : z ∈ range (nb c 0 (Yl (fy c i)) * Yn (fy c i));  k : Fin 3
    --> ⊢ QQ c (fun A => (Ps p A).ofLp k) (pu c (cp c (A * nf c + i) z) ↑k) = { i := Ye (fy c i) (z % Yn (fy c i)) ↑k, l := lbe c A 0 (Yl (fy c i)) (z / Yn (fy c i)), X := (Ps p A).ofLp k }
    simp only [QQ,(F.2.2.2.2.2.1 c hc).2 A hA i hi z (mem_range.1 hz) k k.2]
  have T := molT (KFp (mup c)) (fun A => UF (UW c A (Ps p A))) (3*nf c) (nf c) m (fun I => fo (Ph c p I)) (fun k => fo (lc (3*nf c) (X k) (Ph c p))) (fun A i => A*nf c+i) (tt c) (ea c) w (nv c) (fun A _ i _ => by nlinarith) (fun A hA h g o => by
    --> A : ℕ;  hA : A < 3;  h g : ↥H1
    --> o : ∀ i < nf c, ((KF (mu c)) ((fun i => fo (Ph c p (A * nf c + i))) i)) g = 0
    --> ⊢ ((UF (UW c A (Ps p A))) (h + g)) (h + g) ≤ (1 + tt c A) * ((UF (UW c A (Ps p A))) h) h - ∑ i ∈ range (nf c), nv c A i * ((UF (UW c A (Ps p A))) ((fun i => fo (Ph c p (A * nf c + i))) i)) h ^ 2 + ea c A * ((KF (mu c)) g) g
    rw [sum_congr rfl fun i hi => by beta_reduce; /-> i : ℕ;  hi : i ∈ range (nf c)  ⊢ nv c A i * ((UF (UW c A (Ps p A))) (fo (Ph c p (A * nf c + i)))) h ^ 2 = ?m.424 i -/ rw [e A hA i (mem_range.1 hi)]]
    --> ⊢ … ≤ … - ∑ i ∈ range (nf c), nv c A i * ((UF (UW c A (Ps p A))) (fo (bf c A 0 (Ps p A) i))) h ^ 2 + ea c A * ((KF (mu c)) g) g
    exact atom F c A _ hc hA h g fun i hi => by simpa only [e A hA i hi] using o i hi) hw he (fun k => ⟨_,lcm' _ _ _ _⟩) fun x => le_of_le_of_eq (hp x) (qfc (fun i _ j _ => by
    --> x : ℕ → ℝ;  i : ℕ;  x✝¹ : i < 3 * nf c;  j : ℕ;  x✝ : j < 3 * nf c  ⊢ (long)
    simp only [← FM3 c p]
    conv_rhs => arg 2; rw [sum_congr rfl fun A hA => by simp only [← FM0 c p (mem_range.1 hA)]; /-> A : ℕ;  hA : A ∈ range 3  ⊢ w A * ((1 + tt c A) * ((FM c p A) (Ph c p i)) (Ph c p j) - ∑ x ∈ range (nf c), nv c A x * (((FM c p A) (Ph c p (A * nf c + x))) (Ph c p i) * ((FM c p A) (Ph c p (A * nf c + x))) (Ph c p j))) = ?m.466 A -/ rfl]
    simp only [FMs c p _ (Ph c p (_+_)),mul_assoc (nv _ _ _)]
    by_cases h : j ≤ i
    --> h : j ≤ i  ⊢ (long)
    · simp only [h,if_true]
    --> h : ¬j ≤ i  ⊢ (long)
    · simp only [h,show i ≤ j by omega,if_true,if_false,FMs c p _ (Ph c p j) (Ph c p i),mul_comm (FM c p _ _ (Ph c p j)) (FM c p _ _ (Ph c p i)),mul_comm (FM c p _ (Ph c p j) _) (FM c p _ (Ph c p i) _)]) x)
  --> T : ∀ (f : ↥H1), ∑ A ∈ range 3, w A * ((UF (UW c A (Ps p A))) f) f - ((KF (mu c)) f) f ≤ ∑ k ∈ range m, ((KF (mu c)) (fo (lc (3 * nf c) (X k) (Ph c p)))) f ^ 2
  refine ⟨by fun_prop,Fin m,inferInstance,fun k => ko (lc (3*nf c) (X k) (Ph c p)),fun _ => kol _,?_,fun f hf => ?_⟩
  --> ⊢ ∑ i, ∫ (x : Space), (fun k => ko (lc (3 * nf c) (X ↑k) (Ph c p))) i x ^ 2 ≤ t
  · simpa only [sum_range,FM4 c p (q:=4) (by simp) (by simp),sq] using ht
  --> f : Space → ℝ;  hf : Tf f
  --> ⊢ (fun f => ∫ (x : Space), (fun x => ∑ A ∈ range 3, w A * Uc c A (‖x - Ps p A‖ ^ 2) - mu c) x * f x ^ 2 - 1 / 2 * gs f x) f ≤ ∑ i, (∫ (x : Space), (fun k => ko (lc (3 * nf c) (X ↑k) (Ph c p))) i x * f x) ^ 2
  let g : H1 := ⟨f,hf.1,hf.1.continuous.memLp_of_hasCompactSupport hf.2,fun k => (Dkc hf.1 k).memLp_of_hasCompactSupport (hf.2.fderiv_apply ℝ _)⟩
  refine le_trans (((HI.s _ fun A => (UFq (UW c A (Ps p A)) g).m (w A)).b (KFq (mu c) g)).cf fun x => ?_).2.le ((T g).trans_eq (by simp only [sum_range,koe,g]))
  --> x : Space
  --> ⊢ … = ∑ i ∈ range 3, w i * ((UW c i (Ps p i)).f x * ↑g x ^ 2) - (gs (↑g) x / 2 + mu c * ↑g x ^ 2)
  simp only [UW,g,← mul_assoc,← sum_mul]; /-> ⊢ (… - mu c) * f x ^ 2 - 1 / 2 * gs f x = (∑ i ∈ range 3, w i * Uc c i (‖x - Ps p i‖ ^ 2)) * f x ^ 2 - (gs f x / 2 + mu c * f x ^ 2) -/ ring
lemma PD.st {n k : ℕ} {a : ℕ → ℕ → ℝ} {g : ℝ} (h : 0< g → PD (n-(k+1)) fun i j => if j ≤ i then a (i+1) (j+1)-a (i+1) 0*(a (j+1) 0/a 0 0) else 0) (p : 0< min (if k< n then a 0 0 else 1) g) : PD (n-k) a := .step (lt_min_iff.1 p).1 (h (lt_min_iff.1 p).2)
lemma if1 {P : Prop} {i : Decidable P} (h : @ite ℕ P i 1 0=1) : P := by simpa using h
set_option maxRecDepth 100000 in
lemma block (F : Facts) {b x z} (hb : b<NB) (hx : x< na b) (hz : z< na b) (kx : ak b x=0) (kz : ak b z=2) : bcl b<NC ∧ Bl (bcl b) (pt (av b x) (av b z)) (bw b) (tr (vid b x z)) := by
  obtain ⟨hc,ky,vy,hw,he,h⟩ := F.2.2.2.2.2.2.2.2.2.1 b hb
  refine ⟨hc,?_⟩
  generalize bcl b=c at *
  let p := pt (av b x) (av b z)
  delta blk at h
  extract_lets -merge -underBinder N se ce pr' of' hv W WY ZT ZZ zy vtx at h
  have h1 := ((if1 h x hx z hz).resolve_left (not_not.2 kx)).resolve_left (not_not.2 kz)
  clear h
  have cx : ce x=fun A => Ps p A 0 := by ext A; rw [← cenE]; simp [ce,kx,p,pt]
  have cy : ce 0=fun A => Ps p A 1 := by ext A; rw [← cenE]; simp [ce,ky,vy,p,pt]
  have cz : ce z=fun A => Ps p A 2 := by ext A; rw [← cenE]; simp [ce,kz,p,pt]
  have ep (a A e) := mxs (f:=fun s t => pr' a A s t e) (g:=fun s t => pre (se s) (ce a (sa c s)) (se t) (ce a (sa c t)) (ut c A e) (ce a A)) (fun _ _ h => if_pos h) fun s t => by unfold pre; rw [add_comm (se s)]; congr 3; ring
  have eW (a A e u v) : W a A (max u v) (min u v) e=WI (ut c A e) (ce a A) (QQ c (ce a) u) (QQ c (ce a) v) :=
    mxs (f:=fun u v => W a A u v e) (g:=fun u v => WI (ut c A e) (ce a A) (QQ c (ce a) u) (QQ c (ce a) v)) (fun u v h => (if_pos h).trans ((congrArg (·*_) (ep a A e (us c u) (us c v))).trans (tri _ _ (exp_pos _) (exp_pos _) (utp _ _ _).le _ _ _).symm)) (fun _ _ => WIs _ _ _ _) u v
  have eT (a d u v) (h : d=1 ∨ v ≤ u) : ZT a d u v=ZI (mu c) (min d 1) (d-1) (QQ c (ce a) u) (QQ c (ce a) v) := by rw [ZIe]; exact if_pos h
  have eS (a d) (k : min d 1=d-1) := mxs (fun u v h => eT a d u v (.inr h)) fun u v => by rw [k,ZIs]
  have e0 (a u v) : ZZ a 0 u v=ZI (mu c) 0 0 (QQ c (ce a) u) (QQ c (ce a) v) := eS a 0 rfl u v
  have e3 (a u v) : ZZ a 3 u v=ZI (mu c) 1 1 (QQ c (ce a) u) (QQ c (ce a) v) := eS a 2 rfl u v
  have e1 (a u v) : ZZ a 1 u v=ZI (mu c) 1 0 (QQ c (ce a) u) (QQ c (ce a) v) := eT a 1 u v (.inl rfl)
  have e2 (a u v) : ZZ a 2 u v=ZI (mu c) 0 1 (QQ c (ce a) u) (QQ c (ce a) v) := (eT a 1 v u (.inl rfl)).trans (ZIs _ _ _ _ _)
  unfold vtx at h1
  extract_lets -merge -underBinder z3 u3 PM HM MH MM v XM VM a0 r0 a1 r1 a2 r2 a3 r3 a4 r4 a5 r5 a6 r6 a7 r7 a8 r8 a9 r9 a10 r10 a11 r11 a12 r12 a13 r13 a14 r14 a15 r15 a16 r16 a17 r17 a18 r18 a19 r19 a20 r20 a21 r21 a22 r22 a23 r23 a24 r24 a25 r25 a26 r26 a27 r27 a28 r28 a29 r29 a30 r30 a31 r31 a32 r32 a33 r33 a34 r34 a35 r35 a36 r36 a37 r37 a38 r38 a39 r39 a40 r40 a41 r41 a42 r42 a43 r43 a44 r44 a45 r45 a46 r46 a47 r47 a48 r48 a49 r49 a50 r50 a51 r51 a52 r52 a53 r53 a54 r54 a55 r55 a56 r56 a57 r57 a58 r58 a59 r59 a60 r60 a61 r61 a62 r62 a63 r63 a64 r64 a65 r65 a66 r66 a67 r67 a68 r68 a69 r69 a70 r70 a71 r71 a72 r72 a73 r73 a74 r74 a75 r75 a76 r76 a77 r77 a78 r78 a79 r79 a80 r80 a81 r81 a82 r82 a83 r83 a84 r84 a85 r85 a86 r86 a87 r87 a88 r88 a89 r89 a90 r90 a91 r91 a92 r92 a93 r93 a94 r94 a95 r95 a96 r96 a97 r97 a98 r98 a99 r99 a100 r100 a101 r101 a102 r102 a103 r103 a104 r104 a105 r105 a106 r106 a107 r107 a108 r108 a109 r109 a110 r110 a111 r111 a112 r112 a113 r113 a114 r114 a115 r115 a116 r116 a117 r117 a118 r118 a119 r119 a120 r120 a121 r121 a122 r122 a123 r123 a124 r124 a125 r125 a126 r126 a127 r127 a128 r128 a129 r129 a130 r130 a131 r131 a132 r132 a133 r133 a134 r134 a135 r135 a136 r136 a137 r137 a138 r138 a139 r139 a140 r140 a141 r141 a142 r142 a143 r143 a144 r144 a145 r145 a146 r146 a147 r147 a148 r148 a149 r149 a150 r150 a151 r151 a152 r152 a153 r153 a154 r154 a155 r155 a156 r156 a157 r157 a158 r158 a159 r159 a160 r160 a161 r161 a162 r162 a163 r163 a164 r164 a165 r165 a166 r166 a167 r167 a168 r168 a169 r169 a170 r170 a171 r171 a172 r172 a173 r173 a174 r174 a175 r175 a176 r176 a177 r177 a178 r178 a179 r179 a180 r180 a181 r181 a182 r182 a183 r183 a184 r184 a185 r185 a186 g186 g185 g184 g183 g182 g181 g180 g179 g178 g177 g176 g175 g174 g173 g172 g171 g170 g169 g168 g167 g166 g165 g164 g163 g162 g161 g160 g159 g158 g157 g156 g155 g154 g153 g152 g151 g150 g149 g148 g147 g146 g145 g144 g143 g142 g141 g140 g139 g138 g137 g136 g135 g134 g133 g132 g131 g130 g129 g128 g127 g126 g125 g124 g123 g122 g121 g120 g119 g118 g117 g116 g115 g114 g113 g112 g111 g110 g109 g108 g107 g106 g105 g104 g103 g102 g101 g100 g99 g98 g97 g96 g95 g94 g93 g92 g91 g90 g89 g88 g87 g86 g85 g84 g83 g82 g81 g80 g79 g78 g77 g76 g75 g74 g73 g72 g71 g70 g69 g68 g67 g66 g65 g64 g63 g62 g61 g60 g59 g58 g57 g56 g55 g54 g53 g52 g51 g50 g49 g48 g47 g46 g45 g44 g43 g42 g41 g40 g39 g38 g37 g36 g35 g34 g33 g32 g31 g30 g29 g28 g27 g26 g25 g24 g23 g22 g21 g20 g19 g18 g17 g16 g15 g14 g13 g12 g11 g10 g9 g8 g7 g6 g5 g4 g3 g2 g1 g0 at h1
  have q186 : 0< g186 → PD (N-186) a186 := fun _ y => by
    rw [show N-186=0 from Nat.sub_eq_zero_of_le (F.2.2.2.2.2.1 c hc).1]; exact le_of_eq (sum_range_zero _).symm
  have q185 : 0< g185 → PD (N-185) a185 := PD.st (n:=N) (k:=185) (a:=a185) (g:=g186) q186
  have q184 : 0< g184 → PD (N-184) a184 := PD.st (n:=N) (k:=184) (a:=a184) (g:=g185) q185
  have q183 : 0< g183 → PD (N-183) a183 := PD.st (n:=N) (k:=183) (a:=a183) (g:=g184) q184
  have q182 : 0< g182 → PD (N-182) a182 := PD.st (n:=N) (k:=182) (a:=a182) (g:=g183) q183
  have q181 : 0< g181 → PD (N-181) a181 := PD.st (n:=N) (k:=181) (a:=a181) (g:=g182) q182
  have q180 : 0< g180 → PD (N-180) a180 := PD.st (n:=N) (k:=180) (a:=a180) (g:=g181) q181
  … (179 more lines like those above)
  have q0 : 0< g0 → PD (N-0) a0 := PD.st (n:=N) (k:=0) (a:=a0) (g:=g1) q1
  refine molB F c p hc _ hw he (nx v) (fun k => xv (xo v+k)) _ MM (fun q => ?_) (q0 (if1 h1).1) (if1 h1).2
  clear * - cx cy cz eW e0 e1 e2 e3
  have eu (A i j k l m n) : u3 A i j k l m n=∑ e∈range NU, W x A i j e*WY A k l e*W z A m n e := by
    refine ite_eq_right_iff.2 fun h => (sum_eq_zero fun e he => ?_).symm
    have : ∑ e∈range NU, |WY A k l e|=0 := by by_contra n; exact one_ne_zero ((if_neg n).symm.trans h)
    rw [abs_eq_zero.1 ((sum_eq_zero_iff_of_nonneg fun _ _ => abs_nonneg _).1 this e he)]; ring
  have eP := mxs (f:=PM q) (g:=fun r s => FM c p q (Pr c p r) (Pr c p s)) (fun r s h => by
    refine (if_pos h).trans ?_
    unfold Pr
    split_ifs with a b
    · rw [FM0 _ _ a,primU,eu]; refine sum_congr rfl fun e _ => ?_
      simp only [WY,eW,cx,cy,cz,Fin.prod_univ_three]; simp; ring
    · rw [b,FM3,primK]; simp [z3,e0,e1,cx,cy,cz,Fin.prod_univ_three,Fin.sum_univ_three]
    · rw [FM4 _ _ a b,primKK]; simp [z3,e0,e1,e2,e3,cx,cy,cz,Fin.prod_univ_three,Fin.sum_univ_three]; ring) fun _ _ => FMs _ _ _ _ _
  refine mxs (f:=MH q) (fun I J h => (if_pos h).trans ?_) fun _ _ => FMs _ _ _ _ _
  unfold Ph; rw [lcl]; simp only [HM,eP,lcr]
end
section
open Numerics
lemma cbE {s} (h : 0< s) (u) : cb s u=Cb s u := by
  unfold cb; split_ifs with k
  --> k : 1e-7 < u  ⊢ 1 / √u * erf (√u / √s) = Cb s u
  · have p : 0< u := lt_trans (by norm_num) k
    have := intervalIntegral.integral_comp_mul_left (fun x => exp (-x^2)) (a:=0) (b:=(√s)⁻¹) (sqrt_pos.2 p).ne'
    --> this : ∫ (x : ℝ) in 0..(√s)⁻¹, rexp (-(√u * x) ^ 2) = (√u)⁻¹ • ∫ (x : ℝ) in √u * 0..√u * (√s)⁻¹, rexp (-x ^ 2)
    rw [intervalIntegral.integral_of_le (by positivity),integral_Ioc_eq_integral_Ioo] at this
    --> this : ∫ (t : ℝ) in Set.Ioo 0 (√s)⁻¹, rexp (-(√u * t) ^ 2) ∂volume = …
    simp only [mul_pow,sq_sqrt p.le,mul_zero,smul_eq_mul,← div_eq_mul_inv] at this
    --> this : ∫ (t : ℝ) in Set.Ioo 0 (√s)⁻¹, rexp (-(u * t ^ 2)) ∂volume = (√u)⁻¹ * ∫ (x : ℝ) in 0..√u / √s, rexp (-x ^ 2)
    simp only [Cb,neg_mul,this,Numerics.erf]; ring
  --> k : ¬1e-7 < u  ⊢ 2 / √(π * s) * boys 0 (u / s) = Cb s u
  rw [Cbb h]; /-> ⊢ 2 / √(π * s) * boys 0 (u / s) = 2 / √(π * s) * ∫ (t : ℝ) in 0..1, rexp (-(u / s) * t ^ 2) -/ simp [boys]
lemma zcE (A) : zc A=Zc A := by simp [zc,Zc]
lemma Zcp (A) : 0<Zc A := by unfold Zc; /-> ⊢ 0 < if A = 0 then 6 else 4 -/ split_ifs <;> simp
lemma qqp (c A k) : 0< qq c A k := exp_pos _
lemma qsp (c A k) : 0< qs c A k := exp_pos _
lemma PCe (c A B u) : PC c A B u=∑ k∈range 4, ∑ l∈range 4, qq c A k*qq c B l*Cb (qs c A k+qs c B l) u := by simp only [PC,cbE (add_pos (qsp _ _ _) (qsp _ _ _))]
lemma PCs (c A B u) : PC c A B u=PC c B A u := by rw [PC,sum_comm]; /-> ⊢ ∑ y ∈ range 4, ∑ x ∈ range 4, qq c A x * qq c B y * cb (qs c A x + qs c B y) u = PC c B A u -/ simp only [PC,mul_comm,add_comm]
def VH (c A : ℕ) (s u : ℝ) := ∑ k∈range 4, qq c A k*Cb (s+qs c A k) u
lemma VHm (c A) {s t u v : ℝ} (h : 0< s) (a : s ≤ t) (b : u ≤ v) : VH c A t v ≤ VH c A s u :=
  sum_le_sum fun k _ => mul_le_mul_of_nonneg_left ((Cbu _ b).trans (Cbs (add_pos h (qsp _ _ _)) (by linarith) _)) (qqp _ _ _).le
lemma ptw (F : Facts) {c A} (hc : c<NC) (hA : A<3) {r : ℝ} (hr : 0< r) : ∃ s, 0< s ∧ s ≤ si c ∧ Zc A/r+Cb (s+s) 0/2-Cb (si c+si c) 0/2-VH c A s (r^2) ≤ kf c*Uc c A (r^2*(1+2*sig c^2))+e0 c+gh c/r^2 := by
  obtain ⟨p0,pN,H⟩ := F.2.2.2.1
  --> p0 : 0 < pg 0;  pN : 0 < pg NP
  --> H : ∀ c < NC, 0 < si c ∧ 0 ≤ sig c ∧ 2.83 * sig c < 1 ∧ 0 ≤ gh c ∧ 0 ≤ kf c ∧ 0 ≤ e0 c ∧ ∀ A < 3, ∑ k ∈ range 4, qq c A k ≤ zc A ∧ zc A * pg 0 ≤ gh c ∧ zc A / pg NP ≤ e0 c ∧ ∀ k < NP, 0 < pg k ∧ 0 < sw c A (k / NS) ∧ sw c A (k / NS) ≤ si c ∧ zc A / pg k + VS c A (sw c A (k / NS)) (pg (k + 1) ^ 2) ≤ kf c * Uc c A (pg (k + 1) ^ 2 * (1 + 2 * sig c ^ 2)) + e0 c + gh c / pg (k + 1) ^ 2
  obtain ⟨s0,-,-,g0,k0,e,H⟩ := H c hc
  --> s0 : 0 < si c;  g0 : 0 ≤ gh c;  k0 : 0 ≤ kf c;  e : 0 ≤ e0 c
  --> H : ∀ A < 3, ∑ k ∈ range 4, qq c A k ≤ zc A ∧ zc A * pg 0 ≤ gh c ∧ zc A / pg NP ≤ e0 c ∧ ∀ k < NP, 0 < pg k ∧ 0 < sw c A (k / NS) ∧ sw c A (k / NS) ≤ si c ∧ zc A / pg k + VS c A (sw c A (k / NS)) (pg (k + 1) ^ 2) ≤ kf c * Uc c A (pg (k + 1) ^ 2 * (1 + 2 * sig c ^ 2)) + e0 c + gh c / pg (k + 1) ^ 2
  obtain ⟨-,a,b,H⟩ := H A hA
  --> a : zc A * pg 0 ≤ gh c;  b : zc A / pg NP ≤ e0 c
  --> H : ∀ k < NP, 0 < pg k ∧ 0 < sw c A (k / NS) ∧ sw c A (k / NS) ≤ si c ∧ zc A / pg k + VS c A (sw c A (k / NS)) (pg (k + 1) ^ 2) ≤ kf c * Uc c A (pg (k + 1) ^ 2 * (1 + 2 * sig c ^ 2)) + e0 c + gh c / pg (k + 1) ^ 2
  simp only [zcE] at a b H
  --> a : Zc A * pg 0 ≤ gh c;  b : Zc A / pg NP ≤ e0 c
  --> H : ∀ k < NP, 0 < pg k ∧ 0 < sw c A (k / NS) ∧ sw c A (k / NS) ≤ si c ∧ Zc A / pg k + … ≤ …
  have z := Zcp A
  --> z : 0 < Zc A
  have v : 0 ≤ VH c A (si c) (r^2) := sum_nonneg fun k _ => (mul_pos (qqp _ _ _) (Cbp (add_pos s0 (qsp _ _ _)) _)).le
  have u := mul_nonneg k0 (Uc0 c A (r^2*(1+2*sig c^2)))
  --> u : 0 ≤ kf c * Uc c A (r ^ 2 * (1 + 2 * sig c ^ 2))
  rcases le_or_gt r (pg 0) with h|h
  --> h : r ≤ pg 0
  · have : Zc A/r ≤ gh c/r^2 := by field_simp; /-> ⊢ Zc A * r ≤ gh c -/ nlinarith
    exact ⟨_,s0,le_rfl,by linarith⟩
  --> h : pg 0 < r
  have K (n) : pg n ≤ r ∨ ∃ k< n, pg k ≤ r ∧ r ≤ pg (k+1) := by
    induction n with
    --> ⊢ pg 0 ≤ r ∨ ∃ k < 0, pg k ≤ r ∧ r ≤ pg (k + 1)
    | zero => exact .inl h.le
    | succ n ih =>
      --> ih : pg n ≤ r ∨ ∃ k < n, pg k ≤ r ∧ r ≤ pg (k + 1)
      --> ⊢ pg (n + 1) ≤ r ∨ ∃ k < n + 1, pg k ≤ r ∧ r ≤ pg (k + 1)
      rcases ih with i|⟨k,i,j⟩
      --> i : pg n ≤ r
      · exact (le_total _ _).imp id fun j => ⟨n,by omega,i,j⟩
      --> k : ℕ;  i : k < n;  j : pg k ≤ r ∧ r ≤ pg (k + 1)
      · exact .inr ⟨k,by omega,j⟩
  rcases K NP with h|⟨k,hk,l,h⟩
  --> h : pg NP ≤ r
  · have : Zc A/r ≤ e0 c := le_trans (by gcongr) b
    exact ⟨_,s0,le_rfl,by linarith [show 0 ≤ gh c/r^2 by positivity]⟩
  --> k : ℕ;  hk : k < NP;  l : pg k ≤ r;  h : r ≤ pg (k + 1)
  obtain ⟨p,s,t,H⟩ := H k hk
  --> p : 0 < pg k;  s : 0 < sw c A (k / NS);  t : sw c A (k / NS) ≤ si c
  --> H : Zc A / pg k + VS c A (sw c A (k / NS)) (pg (k + 1) ^ 2) ≤ kf c * Uc c A (pg (k + 1) ^ 2 * (1 + 2 * sig c ^ 2)) + e0 c + gh c / pg (k + 1) ^ 2
  refine ⟨_,s,t,le_trans ?_ (H.trans ?_)⟩
  --> ⊢ Zc A / r + Cb (sw c A (k / NS) + sw c A (k / NS)) 0 / 2 - Cb (si c + si c) 0 / 2 - VH c A (sw c A (k / NS)) (r ^ 2) ≤ Zc A / pg k + VS c A (sw c A (k / NS)) (pg (k + 1) ^ 2)
  · simp only [VS,cbE (add_pos s s),cbE (add_pos s0 s0),cbE (add_pos s (qsp _ _ _))]
    --> ⊢ … ≤ Zc A / pg k + (Cb (sw c A (k / NS) + sw c A (k / NS)) 0 / 2 - Cb (si c + si c) 0 / 2 - ∑ x ∈ range 4, qq c A x * Cb (sw c A (k / NS) + qs c A x) (pg (k + 1) ^ 2))
    have := VHm c A s le_rfl (show r^2 ≤ pg (k+1)^2 by gcongr)
    --> this : VH c A (sw c A (k / NS)) (pg (k + 1) ^ 2) ≤ VH c A (sw c A (k / NS)) (r ^ 2)
    unfold VH at *; /-> v : 0 ≤ ∑ k ∈ range 4, qq c A k * Cb (si c + qs c A k) (r ^ 2);  this : ∑ k_1 ∈ range 4, qq c A k_1 * Cb (sw c A (k / NS) + qs c A k_1) (pg (k + 1) ^ 2) ≤ ∑ k_1 ∈ range 4, qq c A k_1 * Cb (sw c A (k / NS) + qs c A k_1) (r ^ 2)  ⊢ … - ∑ k_1 ∈ range 4, qq c A k_1 * Cb (sw c A (k / NS) + qs c A k_1) (r ^ 2) ≤ … -/ linarith [show Zc A/r ≤ Zc A/pg k by gcongr]
  --> ⊢ kf c * Uc c A (pg (k + 1) ^ 2 * (1 + 2 * sig c ^ 2)) + e0 c + gh c / pg (k + 1) ^ 2 ≤ …
  · gcongr; /-> ⊢ Uc c A (pg (k + 1) ^ 2 * (1 + 2 * sig c ^ 2)) ≤ Uc c A (r ^ 2 * (1 + 2 * sig c ^ 2)) -/ exact Uca _ _ (by gcongr)
def pe (c : ℕ) (p : Space) (A : ℕ) := 4*Zc A/‖p-Ps 0 A‖-PC c 2 A (‖p-Ps 0 A‖^2)
lemma sum3 (f : ℕ → ℝ) : ∑ A∈range 3, f A=f 0+f 1+f 2 := by simp [sum_range_succ]
lemma Ps0 (p) : Ps p 0=Ps 0 0 := rfl
lemma Ps1 (p) : Ps p 1=Ps 0 1 := rfl
lemma Ps2 (p) : Ps p 2=p := rfl
def Good (p : Space) := ∃ c<NC, ∃ M t, BD (kin c) (fun x => ∑ A∈range 3, Uc c A (‖x-Ps p A‖^2*(1+2*sig c^2))-M) t ∧ LB ≤ Numerics.val c M t+pe c p 0+pe c p 1
lemma good (F : Facts) {p} (G : Good p) (ψ) (S : (Mol p).IsState ψ) : LB ≤ (Mol p).energy ψ := by
  obtain ⟨c,hc,M,t,B,L⟩ := G
  --> c : ℕ;  hc : c < NC;  M t : ℝ
  --> B : BD (kin c) (fun x => ∑ A ∈ range 3, Uc c A (‖x - Ps p A‖ ^ 2 * (1 + 2 * sig c ^ 2)) - M) t
  --> L : LB ≤ Numerics.val c M t + pe c p 0 + pe c p 1
  obtain ⟨-,-,-,g0,k0,-⟩ := F.2.2.2.1.2.2 c hc
  --> g0 : 0 ≤ gh c;  k0 : 0 ≤ kf c
  have s0 := (F.2.2.2.1.2.2 c hc).1
  --> s0 : 0 < si c
  have B' := B.sc (k':=1-24*gh c) (kf c) k0 (by fun_prop) (div_mul_cancel₀ _ (by have := sub_pos.2 (F.2.2.2.1.2.2 c hc).2.2.1; unfold kin mj; positivity)).le fun _ => le_rfl
  --> B' : BD (1 - 24 * gh c) (fun x => kf c * (∑ A ∈ range 3, Uc c A (‖x - Ps p A‖ ^ 2 * (1 + 2 * sig c ^ 2)) - M)) (kf c * t)
  refine le_trans ?_ (lower p (C:=Numerics.base c-14*kf c*M+pe c p 0+pe c p 1) g0 B'.1 B'.2 (fun x d1 d2 => ?_) ψ S)
  --> ⊢ LB ≤ base c - 14 * kf c * M + pe c p 0 + pe c p 1 - 2 * (kf c * t)
  · unfold Numerics.val at L; /-> L : LB ≤ base c - 14 * kf c * M - 2 * kf c * t + pe c p 0 + pe c p 1 -/ linarith
  --> x : Cf 14;  d1 : ∀ (i j : Fin 14), i ≠ j → x i ≠ x j;  d2 : ∀ (i : Fin 14) (A : ℕ), x i ≠ Ps p A
  --> ⊢ base c - 14 * kf c * M + pe c p 0 + pe c p 1 - ∑ i, (kf c * (∑ A ∈ range 3, Uc c A (‖x i - Ps p A‖ ^ 2 * (1 + 2 * sig c ^ 2)) - M) + gh c * ∑ A ∈ range 3, 1 / ‖x i - Ps p A‖ ^ 2) ≤ (Mol p).potential x
  have H (i) : ∃ s, 0< s ∧ ∑ A∈range 3, Zc A*(1/‖x i-Ps p A‖)+Cb (s+s) 0/2-∑ A∈range 3, VH c A s (‖x i-Ps p A‖^2) ≤ (kf c*(∑ A∈range 3, Uc c A (‖x i-Ps p A‖^2*(1+2*sig c^2))-M)+gh c*∑ A∈range 3, 1/‖x i-Ps p A‖^2)+(3*e0 c+kf c*M+Cb (si c+si c) 0/2) := by
    choose! s a b e using fun A (hA : A∈range 3) => ptw F hc (mem_range.1 hA) (norm_sub_pos_iff.2 (d2 i A))
    --> s : ℕ → ℝ;  a : ∀ A ∈ range 3, 0 < s A;  b : ∀ A ∈ range 3, s A ≤ si c
    --> e : ∀ A ∈ range 3, Zc A / ‖x i - Ps p A‖ + Cb (s A + s A) 0 / 2 - Cb (si c + si c) 0 / 2 - VH c A (s A) (‖x i - Ps p A‖ ^ 2) ≤ kf c * Uc c A (‖x i - Ps p A‖ ^ 2 * (1 + 2 * sig c ^ 2)) + e0 c + gh c / ‖x i - Ps p A‖ ^ 2
    obtain ⟨j,hj,m⟩ := (range 3).exists_min_image s (by simp)
    --> j : ℕ;  hj : j ∈ range 3;  m : ∀ x' ∈ range 3, s j ≤ s x'
    refine ⟨s j,a j hj,?_⟩
    --> ⊢ … + Cb (s j + s j) 0 / 2 - ∑ A ∈ range 3, VH c A (s j) (‖x i - Ps p A‖ ^ 2) ≤ …
    have u := sum_le_sum e
    --> u : ∑ i_1 ∈ range 3, (Zc i_1 / ‖x i - Ps p i_1‖ + Cb (s i_1 + s i_1) 0 / 2 - Cb (si c + si c) 0 / 2 - VH c i_1 (s i_1) (‖x i - Ps p i_1‖ ^ 2)) ≤ ∑ i_1 ∈ range 3, (kf c * Uc c i_1 (‖x i - Ps p i_1‖ ^ 2 * (1 + 2 * sig c ^ 2)) + e0 c + gh c / ‖x i - Ps p i_1‖ ^ 2)
    have v := sum_le_sum fun A hA => VHm c A (a j hj) (m A hA) (le_refl (‖x i-Ps p A‖^2))
    --> v : ∑ i_1 ∈ range 3, VH c i_1 (s i_1) (‖x i - Ps p i_1‖ ^ 2) ≤ ∑ i_1 ∈ range 3, VH c i_1 (s j) (‖x i - Ps p i_1‖ ^ 2)
    have w := single_le_sum (f:=fun A => Cb (s A+s A) 0-Cb (si c+si c) 0) (fun A h => sub_nonneg.2 (Cbs (by linarith [a A h]) (by linarith [b A h]) _)) hj
    --> w : Cb (s j + s j) 0 - Cb (si c + si c) 0 ≤ ∑ x ∈ range 3, (Cb (s x + s x) 0 - Cb (si c + si c) 0)
    simp only [sum3] at u v w ⊢; /-> v : VH c 0 (s 0) (‖x i - Ps p 0‖ ^ 2) + VH c 1 (s 1) (‖x i - Ps p 1‖ ^ 2) + VH c 2 (s 2) (‖x i - Ps p 2‖ ^ 2) ≤ VH c 0 (s j) (‖x i - Ps p 0‖ ^ 2) + VH c 1 (s j) (‖x i - Ps p 1‖ ^ 2) + VH c 2 (s j) (‖x i - Ps p 2‖ ^ 2);  w : … ≤ Cb (s 0 + s 0) 0 - Cb (si c + si c) 0 + (Cb (s 1 + s 1) 0 - Cb (si c + si c) 0) + (Cb (s 2 + s 2) 0 - Cb (si c + si c) 0)  ⊢ (long) -/ linear_combination u+v+w/2
  choose s sp H using H
  --> s : Fin 14 → ℝ;  sp : ∀ (i : Fin 14), 0 < s i
  --> H : ∀ (i : Fin 14), … + Cb (s i + s i) 0 / 2 - ∑ A ∈ range 3, VH c A (s i) (‖x i - Ps p A‖ ^ 2) ≤ …
  have a := sum_le_sum (s:=univ) fun i _ => H i
  --> a : ∑ i, (∑ A ∈ range 3, Zc A * (1 / ‖x i - Ps p A‖) + Cb (s i + s i) 0 / 2 - ∑ A ∈ range 3, VH c A (s i) (‖x i - Ps p A‖ ^ 2)) ≤ ∑ i, (kf c * (∑ A ∈ range 3, Uc c A (‖x i - Ps p A‖ ^ 2 * (1 + 2 * sig c ^ 2)) - M) + gh c * ∑ A ∈ range 3, 1 / ‖x i - Ps p A‖ ^ 2 + (3 * e0 c + kf c * M + Cb (si c + si c) 0 / 2))
  rw [sum_sub_distrib,sum_add_distrib,sum_add_distrib,← sum_div,sum_const,card_univ,Fintype.card_fin,nsmul_eq_mul] at a
  --> a : ∑ x_1, ∑ A ∈ range 3, Zc A * (1 / ‖x x_1 - Ps p A‖) + (∑ i, Cb (s i + s i) 0) / 2 - ∑ x_1, ∑ A ∈ range 3, VH c A (s x_1) (‖x x_1 - Ps p A‖ ^ 2) ≤ ∑ x_1, (kf c * (∑ A ∈ range 3, Uc c A (‖x x_1 - Ps p A‖ ^ 2 * (1 + 2 * sig c ^ 2)) - M) + gh c * ∑ A ∈ range 3, 1 / ‖x x_1 - Ps p A‖ ^ 2) + ↑14 * …
  have b : ∑ i, ∑ j, Cb (s i+s j) (‖x i-x j‖^2) ≤ ∑ i, ∑ j, (1/‖x i-x j‖+if i=j then Cb (s i+s i) 0 else 0) := sum_le_sum fun i _ => sum_le_sum fun j _ => by
    --> i : Fin 14;  x✝¹ : i ∈ univ;  j : Fin 14;  x✝ : j ∈ univ
    --> ⊢ Cb (s i + s j) (‖x i - x j‖ ^ 2) ≤ 1 / ‖x i - x j‖ + if i = j then Cb (s i + s i) 0 else 0
    split_ifs with h
    --> h : i = j  ⊢ Cb (s i + s j) (‖x i - x j‖ ^ 2) ≤ 1 / ‖x i - x j‖ + Cb (s i + s i) 0
    · simp [h]
    --> h : ¬i = j  ⊢ Cb (s i + s j) (‖x i - x j‖ ^ 2) ≤ 1 / ‖x i - x j‖ + 0
    · simpa using Cbl _ (norm_sub_pos_iff.2 (d1 i j h))
  simp only [sum_add_distrib,sum_ite_eq,mem_univ,if_true] at b
  --> b : ∑ i, ∑ j, Cb (s i + s j) (‖x i - x j‖ ^ 2) ≤ ∑ x_1, ∑ x_2, 1 / ‖x x_1 - x x_2‖ + ∑ x, Cb (s x + s x) 0
  have o : 0 ≤ ∑ i, ∑ j, Cb (s i+s j) (‖x i-x j‖^2)-2*∑ i, ∑ A∈range 3, VH c A (s i) (‖x i-Ps p A‖^2)+∑ A∈range 3, ∑ B∈range 3, PC c A B (‖Ps p A-Ps p B‖^2) := by
    have := CbPD (ι:=Fin 14⊕Fin 3×Fin 4) (Sum.elim (fun _ => 1) fun z => -qq c z.1 z.2) (Sum.elim s fun z => qs c z.1 z.2) (Sum.elim x fun z => Ps p z.1) (by simp [sp,qsp])
    --> this : 0 ≤ ∑ i, ∑ j, Sum.elim (fun x => 1) (fun z => -qq c ↑z.1 ↑z.2) i * Sum.elim (fun x => 1) (fun z => -qq c ↑z.1 ↑z.2) j * Cb (Sum.elim s (fun z => qs c ↑z.1 ↑z.2) i + Sum.elim s (fun z => qs c ↑z.1 ↑z.2) j) (‖Sum.elim x (fun z => Ps p ↑z.1) i - Sum.elim x (fun z => Ps p ↑z.1) j‖ ^ 2)
    simp only [Fintype.sum_sum_type,Sum.elim_inl,Sum.elim_inr,sum_add_distrib] at this
    --> this : 0 ≤ ∑ a₁, ∑ a₁_1, 1 * 1 * Cb (s a₁ + s a₁_1) (‖x a₁ - x a₁_1‖ ^ 2) + ∑ a₂, ∑ a₁, -qq c ↑a₂.1 ↑a₂.2 * 1 * Cb (qs c ↑a₂.1 ↑a₂.2 + s a₁) (‖Ps p ↑a₂.1 - x a₁‖ ^ 2) + (∑ a₁, ∑ a₂, 1 * -qq c ↑a₂.1 ↑a₂.2 * Cb (s a₁ + qs c ↑a₂.1 ↑a₂.2) (‖x a₁ - Ps p ↑a₂.1‖ ^ 2) + ∑ a₂, ∑ a₂_1, -qq c ↑a₂.1 ↑a₂.2 * -qq c ↑a₂_1.1 ↑a₂_1.2 * Cb (qs c ↑a₂.1 ↑a₂.2 + qs c ↑a₂_1.1 ↑a₂_1.2) (‖Ps p ↑a₂.1 - Ps p ↑a₂_1.1‖ ^ 2))
    rw [sum_comm (s:=(univ : Finset (Fin 3×Fin 4))) (t:=(univ : Finset (Fin 14)))] at this
    --> this : 0 ≤ … + ∑ y, ∑ x_1, -qq c ↑x_1.1 ↑x_1.2 * 1 * Cb (qs c ↑x_1.1 ↑x_1.2 + s y) (‖Ps p ↑x_1.1 - x y‖ ^ 2) + …
    simp only [Fintype.sum_prod_type,one_mul,mul_one,neg_mul,mul_neg,neg_neg,sum_neg_distrib,add_comm (qs _ _ _) (s _),norm_sub_rev (Ps _ _) (x _),sum_comm (s:=(univ : Finset (Fin 4))) (t:=(univ : Finset (Fin 3)))] at this
    --> this : 0 ≤ ∑ x_1, ∑ x_2, Cb (s x_1 + s x_2) (‖x x_1 - x x_2‖ ^ 2) + -∑ x_1, ∑ x_2, ∑ x_3, qq c ↑x_2 ↑x_3 * Cb (s x_1 + qs c ↑x_2 ↑x_3) (‖x x_1 - Ps p ↑x_2‖ ^ 2) + (-∑ x_1, ∑ x_2, ∑ x_3, qq c ↑x_2 ↑x_3 * Cb (s x_1 + qs c ↑x_2 ↑x_3) (‖x x_1 - Ps p ↑x_2‖ ^ 2) + ∑ x, ∑ y, ∑ x_1, ∑ x_2, qq c ↑x ↑x_1 * qq c ↑y ↑x_2 * Cb (qs c ↑x ↑x_1 + qs c ↑y ↑x_2) (‖Ps p ↑x - Ps p ↑y‖ ^ 2))
    simp only [VH,PCe,sum_range]; /-> ⊢ 0 ≤ … - 2 * ∑ x_1, ∑ i, ∑ i_1, qq c ↑i ↑i_1 * Cb (s x_1 + qs c ↑i ↑i_1) (‖x x_1 - Ps p ↑i‖ ^ 2) + ∑ i, ∑ i_1, ∑ i_2, ∑ i_3, qq c ↑i ↑i_2 * qq c ↑i_1 ↑i_3 * Cb (qs c ↑i ↑i_2 + qs c ↑i_1 ↑i_3) (‖Ps p ↑i - Ps p ↑i_1‖ ^ 2) -/ linarith
  have n : ‖Ps 0 1-Ps 0 0‖=3.1 := by rw [← sq_eq_sq₀ (norm_nonneg _) (by norm_num),nsq]; simp [Ps,Fin.sum_univ_three]; /-> ⊢ (1.86 + 1.24) ^ 2 = 3.1 ^ 2 -/ norm_num
  have e1 : ∑ A∈range 3, ∑ B∈range 3, PC c A B (‖Ps p A-Ps p B‖^2)=∑ A∈range 3, PC c A A 0+2*(PC c 1 0 9.61+PC c 2 0 (‖p-Ps 0 0‖^2)+PC c 2 1 (‖p-Ps 0 1‖^2)) := by
    simp only [sum3,Ps0 p,Ps1 p,Ps2,sub_self,PCs c 0 1,PCs c 0 2,PCs c 1 2,norm_sub_rev (Ps 0 _) p,norm_sub_rev (Ps 0 0) (Ps 0 1),n]; norm_num; /-> ⊢ PC c 0 0 0 + PC c 1 0 (961 / 100) + PC c 2 0 (‖p - Ps 0 0‖ ^ 2) + (PC c 1 0 (961 / 100) + PC c 1 1 0 + PC c 2 1 (‖p - Ps 0 1‖ ^ 2)) + (PC c 2 0 (‖p - Ps 0 0‖ ^ 2) + PC c 2 1 (‖p - Ps 0 1‖ ^ 2) + PC c 2 2 0) = PC c 0 0 0 + PC c 1 1 0 + PC c 2 2 0 + 2 * (PC c 1 0 (961 / 100) + PC c 2 0 (‖p - Ps 0 0‖ ^ 2) + PC c 2 1 (‖p - Ps 0 1‖ ^ 2)) -/ ring
  have e2 : ∑ A∈range 3, ∑ B∈range A, Zc A*Zc B/‖Ps p A-Ps p B‖=24/3.1+4*Zc 0/‖p-Ps 0 0‖+4*Zc 1/‖p-Ps 0 1‖ := by
    simp [sum_range_succ,Ps0 p,Ps1 p,Ps2,n,Zc]; /-> ⊢ 4 * 6 / 3.1 + (4 * 6 / ‖p - Ps 0 0‖ + 4 * 4 / ‖p - Ps 0 1‖) = 24 / 3.1 + 4 * 6 / ‖p - Ps 0 0‖ + 4 * 4 / ‖p - Ps 0 1‖ -/ ring
  rw [pote,Numerics.base,cbE (add_pos s0 s0),pe,pe]; push_cast at a
  --> a : ∑ x_1, ∑ A ∈ range 3, Zc A * (1 / ‖x x_1 - Ps p A‖) + (∑ i, Cb (s i + s i) 0) / 2 - ∑ x_1, ∑ A ∈ range 3, VH c A (s x_1) (‖x x_1 - Ps p A‖ ^ 2) ≤ ∑ x_1, (kf c * (∑ A ∈ range 3, Uc c A (‖x x_1 - Ps p A‖ ^ 2 * (1 + 2 * sig c ^ 2)) - M) + gh c * ∑ A ∈ range 3, 1 / ‖x x_1 - Ps p A‖ ^ 2) + 14 * (3 * e0 c + kf c * M + Cb (si c + si c) 0 / 2)
  --> ⊢ 24 / 3.1 - PC c 1 0 9.61 - (∑ A ∈ range 3, PC c A A 0) / 2 - 7 * Cb (si c + si c) 0 - 42 * e0 c - 14 * kf c * M + (4 * Zc 0 / ‖p - Ps 0 0‖ - PC c 2 0 (‖p - Ps 0 0‖ ^ 2)) + (4 * Zc 1 / ‖p - Ps 0 1‖ - PC c 2 1 (‖p - Ps 0 1‖ ^ 2)) - … ≤ 1 / 2 * ∑ i, ∑ j, 1 / ‖x i - x j‖ - ∑ i, ∑ A ∈ range 3, Zc A * (1 / ‖x i - Ps p A‖) + ∑ A ∈ range 3, ∑ B ∈ range A, Zc A * Zc B / ‖Ps p A - Ps p B‖
  linear_combination a+b/2+o/2+e1/2-e2
open scoped RealInnerProductSpace
lemma cellA {κ : Type} [Fintype κ] {χ n h} (C : Chi χ n h) (c) (hc : c<NC) (s0 : 0 ≤ sig c) (s1 : 2.83*sig c<1) (p : Space) (ne : ∀ A<2, p≠Ps 0 A) (v : κ → Space) (t l : κ → ℝ) (R : ℕ → ℝ) (H x0 : ℝ) (R0 : ∀ A<2, 0<R A)
    (B : ∀ i, BD 1 (fun x => ∑ A∈range 3, Uc c A (‖x-Ps (v i) A‖^2)-mu c) (t i)) (l0 : ∀ i, 0 ≤ l i) (l1 : ∑ i, l i=1) (hH : ∀ x, h x^2 ≤ H) (p0 : 0< x0) (px : x0 ≤ χ p) (z0 : χ (Ps 0 0)=0) (z1 : χ (Ps 0 1)=0)
    (m0 : ∀ i, ‖v i-p‖ ≤ 2.83*(sig c*x0)) (m1 : ∀ u, ∑ i, l i*⟪v i-p,u⟫=0) (m2 : ∀ u, ∑ i, l i*⟪v i-p,u⟫^2 ≤ (sig c*x0)^2*‖u‖^2) (m3 : ∑ i, l i*‖v i-p‖^2 ≤ 2*(sig c*x0)^2)
    (L : ∀ i, LB ≤ Numerics.val c (mu c+4*sig c^2*mj c^4*H) (t i)+∑ A∈range 2, pv c A (R A) (2*(sig c*x0)^2) (‖v i-Ps 0 A‖^2)) : Good p := by
  have pp := p0.trans_le px
  --> pp : 0 < χ p
  have s2 := sub_pos.2 s1
  --> s2 : 0 < 1 - 2.83 * sig c
  have mp : 0< mj c := one_div_pos.2 s2
  have D := deform C B l (fun i => (χ p)⁻¹•(v i-p)) l0 l1 (sig c) (mj c) H (by rw [mj,le_div_iff₀ s2]; linarith) (fun i => by
    --> i : κ  ⊢ 1 + mj c * ‖(χ p)⁻¹ • (v i - p)‖ ≤ mj c
    rw [norm_smul,norm_of_nonneg (by positivity)]; grw [m0 i,px]
    --> ⊢ 1 + mj c * ((χ p)⁻¹ * (2.83 * (sig c * χ p))) ≤ mj c
    unfold mj; apply le_of_eq; generalize (2.83:ℝ)=k at *; field_simp; ring) hH (fun u => by simp only [real_inner_smul_left,mul_left_comm (l _),← mul_sum,m1,mul_zero]) (fun u => by
    --> u : Space  ⊢ ∑ i, l i * ⟪(χ p)⁻¹ • (v i - p), u⟫ ^ 2 ≤ sig c ^ 2 * ‖u‖ ^ 2
    simp only [real_inner_smul_left,mul_pow,mul_left_comm (l _),← mul_sum]; grw [m2 u,px]; apply le_of_eq; /-> ⊢ (χ p)⁻¹ ^ 2 * ((sig c * χ p) ^ 2 * ‖u‖ ^ 2) = sig c ^ 2 * ‖u‖ ^ 2 -/ field_simp)
  --> D : BD (1 + sig c ^ 2 * (2 * mj c + 1.3 * mj c ^ 2)) (fun x => ∑ i, l i * (∑ A ∈ range 3, Uc c A (‖x + χ x • (χ p)⁻¹ • (v i - p) - Ps (v i) A‖ ^ 2) - mu c) - 4 * sig c ^ 2 * mj c ^ 4 * H) (∑ i, l i * t i)
  have J (y : Space) (r : ℝ) : ∑ i, l i*‖r•(v i-p)+y‖^2=r^2*∑ i, l i*‖v i-p‖^2+‖y‖^2 := by
    simp only [norm_add_sq_real,norm_smul,real_inner_smul_left,mul_pow,norm_eq_abs,sq_abs,mul_add,sum_add_distrib,mul_left_comm (l _),← mul_sum,← sum_mul,m1,l1]; /-> ⊢ r ^ 2 * ∑ i, l i * ‖v i - p‖ ^ 2 + 2 * (r * 0) + 1 * ‖y‖ ^ 2 = r ^ 2 * ∑ i, l i * ‖v i - p‖ ^ 2 + ‖y‖ ^ 2 -/ ring
  refine ⟨c,hc,mu c+4*sig c^2*mj c^4*H,_,D.sc 1 zero_le_one (by fun_prop) (by rw [one_mul,kin]) fun x => ?_,?_⟩
  --> x : Space
  --> ⊢ ∑ A ∈ range 3, Uc c A (‖x - Ps p A‖ ^ 2 * (1 + 2 * sig c ^ 2)) - (mu c + 4 * sig c ^ 2 * mj c ^ 4 * H) ≤ 1 * (∑ i, l i * (∑ A ∈ range 3, Uc c A (‖x + χ x • (χ p)⁻¹ • (v i - p) - Ps (v i) A‖ ^ 2) - mu c) - 4 * sig c ^ 2 * mj c ^ 4 * H)
  · simp only [one_mul,mul_sub (l _),sum_sub_distrib,← sum_mul,l1,sub_sub,sub_le_sub_iff_right,Uc,mul_sum]
    --> ⊢ ∑ A ∈ range 3, ∑ e ∈ range NU, uc c A e * rexp (-ut c A e * …) ≤ ∑ x_1, ∑ x_2 ∈ range 3, ∑ i ∈ range NU, l x_1 * (uc c x_2 i * rexp (-ut c x_2 i * ‖x + χ x • (χ p)⁻¹ • (v x_1 - p) - Ps (v x_1) x_2‖ ^ 2))
    rw [sum_comm (s:=univ)]; refine sum_le_sum fun A hA => ?_
    --> A : ℕ;  hA : A ∈ range 3
    --> ⊢ … ≤ ∑ x_1, ∑ i ∈ range NU, l x_1 * (uc c A i * rexp (-ut c A i * ‖x + χ x • (χ p)⁻¹ • (v x_1 - p) - Ps (v x_1) A‖ ^ 2))
    rw [sum_comm]; refine sum_le_sum fun e _ => ?_
    --> e : ℕ;  x✝ : e ∈ range NU  ⊢ … ≤ ∑ x_1, l x_1 * (uc c A e * rexp (-ut c A e * …))
    simp only [mul_left_comm (l _),← mul_sum]
    --> ⊢ … ≤ uc c A e * ∑ i, l i * rexp (-ut c A e * ‖x + χ x • (χ p)⁻¹ • (v i - p) - Ps (v i) A‖ ^ 2)
    refine mul_le_mul_of_nonneg_left (jen l _ l0 l1 (utp _ _ _).le ?_) (ucp _ _ _).le
    --> ⊢ ∑ i, l i * ‖x + χ x • (χ p)⁻¹ • (v i - p) - Ps (v i) A‖ ^ 2 ≤ ‖x - Ps p A‖ ^ 2 * (1 + 2 * sig c ^ 2)
    have e (i) : x+χ x•(χ p)⁻¹•(v i-p)-Ps (v i) A=((χ x-χ (Ps p A))/χ p)•(v i-p)+(x-Ps p A) := by
      rw [mem_range] at hA
      --> hA : A < 3
      interval_cases A <;> simp only [Ps0 p,Ps1 p,Ps2,Ps0 (v i),Ps1 (v i),z0,z1] <;> match_scalars <;> field_simp <;> ring
    simp only [e,J]; rw [div_pow,← sq_abs]; grw [m3,C.l,px]; apply le_of_eq; field_simp; /-> ⊢ ‖x - Ps p A‖ ^ 2 * (2 * sig c ^ 2 + 1) = ‖x - Ps p A‖ ^ 2 * (1 + 2 * sig c ^ 2) -/ ring
  --> ⊢ LB ≤ Numerics.val c (mu c + 4 * sig c ^ 2 * mj c ^ 4 * H) (1 * ∑ i, l i * t i) + pe c p 0 + pe c p 1
  have K (A) (hA : A<2) : ∑ i, l i*pv c A (R A) (2*(sig c*x0)^2) (‖v i-Ps 0 A‖^2) ≤ pe c p A := by
    have j := J (p-Ps 0 A) 1
    --> j : ∑ i, l i * ‖1 • (v i - p) + (p - Ps 0 A)‖ ^ 2 = 1 ^ 2 * ∑ i, l i * ‖v i - p‖ ^ 2 + ‖p - Ps 0 A‖ ^ 2
    simp only [one_smul,sub_add_sub_cancel,one_pow,one_mul] at j
    --> j : ∑ x, l x * ‖v x - Ps 0 A‖ ^ 2 = ∑ i, l i * ‖v i - p‖ ^ 2 + ‖p - Ps 0 A‖ ^ 2
    simp only [pv,pe,mul_sub (l _),sum_sub_distrib]
    --> ⊢ ∑ x, l x * (4 * zc A * (1.5 / R A - ‖v x - Ps 0 A‖ ^ 2 / (2 * R A ^ 3))) - ∑ x, l x * PC c 2 A (‖v x - Ps 0 A‖ ^ 2 - 2 * (sig c * x0) ^ 2) ≤ 4 * Zc A / ‖p - Ps 0 A‖ - PC c 2 A (‖p - Ps 0 A‖ ^ 2)
    refine sub_le_sub ?_ ?_
    --> ⊢ ∑ x, l x * (4 * zc A * (1.5 / R A - ‖v x - Ps 0 A‖ ^ 2 / (2 * R A ^ 3))) ≤ 4 * Zc A / ‖p - Ps 0 A‖
    · simp only [mul_left_comm (l _),← mul_sum,mul_sub (l _),sum_sub_distrib,← sum_mul,l1,← mul_div_assoc (l _) (_^2),← sum_div,j,zcE]
      --> ⊢ 4 * Zc A * (1 * (1.5 / R A) - (∑ i, l i * ‖v i - p‖ ^ 2 + ‖p - Ps 0 A‖ ^ 2) / (2 * R A ^ 3)) ≤ 4 * Zc A / ‖p - Ps 0 A‖
      have a := norm_sub_pos_iff.2 (ne A hA); have b := R0 A hA; have z := Zcp A
      --> a : 0 < ‖p - Ps 0 A‖;  b : 0 < R A;  z : 0 < Zc A
      grw [← show 0 ≤ ∑ i, l i*‖v i-p‖^2 from sum_nonneg fun i _ => mul_nonneg (l0 i) (sq_nonneg _)]
      --> ⊢ 4 * Zc A * (1 * (1.5 / R A) - (0 + ‖p - Ps 0 A‖ ^ 2) / (2 * R A ^ 3)) ≤ 4 * Zc A / ‖p - Ps 0 A‖
      generalize ‖p-Ps 0 A‖=r at *
      --> r : ℝ;  j : ∑ x, l x * ‖v x - Ps 0 A‖ ^ 2 = ∑ i, l i * ‖v i - p‖ ^ 2 + r ^ 2;  a : 0 < r
      --> ⊢ 4 * Zc A * (1 * (1.5 / R A) - (0 + r ^ 2) / (2 * R A ^ 3)) ≤ 4 * Zc A / r
      field_simp; /-> ⊢ r * (1.5 * R A ^ 2 * 2 - (0 + r ^ 2)) ≤ R A ^ 3 * 2 -/ linarith [show 0 ≤ (r-R A)^2*(r+2*R A) by positivity]
    --> ⊢ PC c 2 A (‖p - Ps 0 A‖ ^ 2) ≤ ∑ x, l x * PC c 2 A (‖v x - Ps 0 A‖ ^ 2 - 2 * (sig c * x0) ^ 2)
    simp only [PCe,mul_sum]
    --> ⊢ ∑ k ∈ range 4, ∑ l ∈ range 4, qq c 2 k * qq c A l * Cb (qs c 2 k + qs c A l) (‖p - Ps 0 A‖ ^ 2) ≤ ∑ x, ∑ x_1 ∈ range 4, ∑ i ∈ range 4, l x * (qq c 2 x_1 * qq c A i * Cb (qs c 2 x_1 + qs c A i) …)
    rw [sum_comm (s:=univ)]; refine sum_le_sum fun _ _ => ?_
    --> x✝ : x✝¹ ∈ range 4
    --> ⊢ ∑ l ∈ range 4, qq c 2 x✝¹ * qq c A l * Cb (qs c 2 x✝¹ + qs c A l) (‖p - Ps 0 A‖ ^ 2) ≤ ∑ x, ∑ i ∈ range 4, l x * (qq c 2 x✝¹ * qq c A i * Cb (qs c 2 x✝¹ + qs c A i) …)
    rw [sum_comm]; refine sum_le_sum fun _ _ => ?_
    --> x✝² : x✝³ ∈ range 4
    --> ⊢ qq c 2 x✝³ * qq c A x✝¹ * Cb (qs c 2 x✝³ + qs c A x✝¹) (‖p - Ps 0 A‖ ^ 2) ≤ ∑ x, l x * (qq c 2 x✝³ * qq c A x✝¹ * Cb (qs c 2 x✝³ + qs c A x✝¹) …)
    simp only [mul_left_comm (l _),← mul_sum]
    --> ⊢ … ≤ qq c 2 x✝³ * qq c A x✝¹ * ∑ i, l i * Cb (qs c 2 x✝³ + qs c A x✝¹) (‖v i - Ps 0 A‖ ^ 2 - 2 * (sig c * x0) ^ 2)
    refine mul_le_mul_of_nonneg_left (Cbj l _ l0 l1 ?_ _) (mul_pos (qqp _ _ _) (qqp _ _ _)).le
    --> ⊢ ∑ i, l i * (‖v i - Ps 0 A‖ ^ 2 - 2 * (sig c * x0) ^ 2) ≤ ‖p - Ps 0 A‖ ^ 2
    simp only [mul_sub,sum_sub_distrib,← sum_mul,l1,j]; /-> ⊢ ∑ i, l i * ‖v i - p‖ ^ 2 + ‖p - Ps 0 A‖ ^ 2 - 1 * (2 * (sig c * x0) ^ 2) ≤ ‖p - Ps 0 A‖ ^ 2 -/ linarith
  have := sum_le_sum (s:=univ) fun i _ => mul_le_mul_of_nonneg_left (L i) (l0 i)
  --> this : ∑ i, l i * LB ≤ ∑ i, l i * (Numerics.val c (mu c + 4 * sig c ^ 2 * mj c ^ 4 * H) (t i) + ∑ A ∈ range 2, pv c A (R A) (2 * (sig c * x0) ^ 2) (‖v i - Ps 0 A‖ ^ 2))
  simp only [Numerics.val,sum_range_succ,sum_range_zero,mul_add (l _),mul_sub (l _),sum_add_distrib,sum_sub_distrib,mul_left_comm (l _) (2*kf c),← mul_sum,← sum_mul,l1] at this ⊢
  --> this : 1 * LB ≤ 1 * base c - 1 * (14 * kf c * …) - 2 * kf c * ∑ i, l i * t i + (1 * 0 + ∑ x, l x * pv c 0 (R 0) (2 * (sig c * x0) ^ 2) (‖v x - Ps 0 0‖ ^ 2) + ∑ x, l x * pv c 1 (R 1) (2 * (sig c * x0) ^ 2) (‖v x - Ps 0 1‖ ^ 2))
  --> ⊢ LB ≤ base c - 14 * kf c * … - 2 * kf c * (1 * ∑ i, l i * t i) + pe c p 0 + pe c p 1
  linarith [K 0 two_pos,K 1 one_lt_two]
lemma goodR {p q : Space} (G : Good q) (a : ‖p‖=‖q‖) (b : p 2=q 2) : Good p := by
  obtain ⟨c,hc,M,t,B,L⟩ := G
  --> c : ℕ;  hc : c < NC;  M t : ℝ
  --> B : BD (kin c) (fun x => ∑ A ∈ range 3, Uc c A (‖x - Ps q A‖ ^ 2 * (1 + 2 * sig c ^ 2)) - M) t
  --> L : LB ≤ Numerics.val c M t + pe c q 0 + pe c q 1
  let R := Submodule.reflection (ℝ ∙ (p-q))ᗮ
  have r : R p=q := Submodule.reflection_sub a
  have f (A) : R (Ps p A)=Ps q A := by
    unfold Ps; /-> ⊢ R (if A = 0 then !₂[0, 0, -1.24] else if A = 1 then !₂[0, 0, 1.86] else p) = if A = 0 then !₂[0, 0, -1.24] else if A = 1 then !₂[0, 0, 1.86] else q -/ split_ifs <;> first | exact r | exact Submodule.reflection_mem_subspace_eq_self (by simp [Submodule.mem_orthogonal_singleton_iff_inner_right,in3,b])
  have e (x A) : ‖R x-Ps q A‖=‖x-Ps p A‖ := by rw [← f,← map_sub,R.norm_map]
  refine ⟨c,hc,M,t,by simpa only [add_zero,e] using B.iso R 0,?_⟩
  --> ⊢ LB ≤ Numerics.val c M t + pe c p 0 + pe c p 1
  have u := e p 0; have v := e p 1
  --> u : ‖R p - Ps q 0‖ = ‖p - Ps p 0‖;  v : ‖R p - Ps q 1‖ = ‖p - Ps p 1‖
  simp only [r,Ps0 p,Ps0 q,Ps1 p,Ps1 q] at u v
  --> u : ‖q - Ps 0 0‖ = ‖p - Ps 0 0‖;  v : ‖q - Ps 0 1‖ = ‖p - Ps 0 1‖
  simpa only [pe,u,v] using L
end
section
open Numerics
open scoped RealInnerProductSpace
lemma dsqE (x z) {A} (h : A<2) : dsq x z A=‖pt x z-Ps 0 A‖^2 := by
  interval_cases A <;> simp [nsq,dsq,pt,Ps,cen,Fin.sum_univ_three]
lemma ptn (x z a b) : ‖pt x z-pt a b‖^2=(x-a)^2+(z-b)^2 := by simp [nsq,pt,Fin.sum_univ_three]
lemma pti (x z a b) (u : Space) : ⟪pt x z-pt a b,u⟫=(x-a)*u 0+(z-b)*u 2 := by simp [in3,pt]
lemma seg {v : ℕ → ℝ} {x h : ℝ} (a : v 0 ≤ x) (b : x ≤ v 1) (c : v 1-v 0 ≤ 2*h) : ∃ l : Fin 2 → ℝ, (∀ i, 0 ≤ l i) ∧ ∑ i, l i=1 ∧ ∑ i, l i*(v i-x)=0 ∧ ∑ i, l i*(v i-x)^2 ≤ h^2 ∧ ∀ i : Fin 2, (v i-x)^2 ≤ 4*h^2 := by
  have q : ∀ i : Fin 2, (v i-x)^2 ≤ 4*h^2 := by simp [Fin.forall_fin_two]; /-> ⊢ (v 0 - x) ^ 2 ≤ 4 * h ^ 2 ∧ (v 1 - x) ^ 2 ≤ 4 * h ^ 2 -/ constructor <;> nlinarith
  obtain ⟨s,t,s0,t0,e,f⟩ := Icc_subset_segment (𝕜:=ℝ) ⟨a,b⟩
  --> s t : ℝ;  s0 : 0 ≤ s;  t0 : 0 ≤ t;  e : s + t = 1;  f : s • v 0 + t • v 1 = x
  refine ⟨![s,t],by simp [Fin.forall_fin_two,s0,t0],by simpa,?_,?_,q⟩ <;> simp at f ⊢
  --> f : s * v 0 + t * v 1 = x  ⊢ s * (v 0 - x) + t * (v 1 - x) = 0
  · linear_combination f-x*e
  --> f : s * v 0 + t * v 1 = x  ⊢ s * (v 0 - x) ^ 2 + t * (v 1 - x) ^ 2 ≤ h ^ 2
  have : (v 1-v 0)^2 ≤ (2*h)^2 := by gcongr; /-> ⊢ 0 ≤ v 1 - v 0 -/ linarith
  obtain rfl : t=1-s := by linarith
  --> ⊢ s * (v 0 - x) ^ 2 + (1 - s) * (v 1 - x) ^ 2 ≤ h ^ 2
  subst f; /-> a : v 0 ≤ s * v 0 + (1 - s) * v 1;  b : s * v 0 + (1 - s) * v 1 ≤ v 1;  q : ∀ (i : Fin 2), (v ↑i - (s * v 0 + (1 - s) * v 1)) ^ 2 ≤ 4 * h ^ 2  ⊢ s * (v 0 - (s * v 0 + (1 - s) * v 1)) ^ 2 + (1 - s) * (v 1 - (s * v 0 + (1 - s) * v 1)) ^ 2 ≤ h ^ 2 -/ linarith [sq_nonneg ((v 1-v 0)*(2*s-1))]
lemma pe0 (F : Facts) {c A p} (hc : c<NC) (hA : A<2) (ne : p≠Ps 0 A) : 0 ≤ pe c p A := by
  have h (A hA) := ((F.2.2.2.1.2.2 c hc).2.2.2.2.2.2 A hA).1
  --> h : ∀ A < 3, ∑ k ∈ range 4, qq c A k ≤ zc A
  simp only [zcE] at h
  --> h : ∀ A < 3, ∑ k ∈ range 4, qq c A k ≤ Zc A
  rw [pe,sub_nonneg,PCe]
  --> ⊢ ∑ k ∈ range 4, ∑ l ∈ range 4, qq c 2 k * qq c A l * Cb (qs c 2 k + qs c A l) (‖p - Ps 0 A‖ ^ 2) ≤ 4 * Zc A / ‖p - Ps 0 A‖
  refine (sum_le_sum fun k _ => sum_le_sum fun l _ => mul_le_mul_of_nonneg_left (Cbl _ (norm_sub_pos_iff.2 ne)) (mul_pos (qqp _ _ _) (qqp _ _ _)).le).trans ?_
  --> ⊢ ∑ i ∈ range 4, ∑ i_1 ∈ range 4, qq c 2 i * qq c A i_1 * (1 / ‖p - Ps 0 A‖) ≤ 4 * Zc A / ‖p - Ps 0 A‖
  simp only [← sum_mul,← mul_sum]; rw [mul_one_div]; gcongr
  --> ⊢ 0 ≤ ∑ i ∈ range 4, qq c A i
  exacts [sum_nonneg fun _ _ => (qqp _ _ _).le,h 2 (by simp),h A (by omega)]
lemma Bl.mv {c p w t} (B : Bl c p w t) (h : w 2=0 ∨ w 0=0 ∧ w 1=0) (q) : Bl c q w t := by
  rcases h with h|h
  --> h : w 2 = 0
  · simpa [Bl,sum3,h,Ps] using B
  --> h : w 0 = 0 ∧ w 1 = 0
  · simpa [Bl,sum3,h,Ps,show ∀ x, x+(p-q)-p=x-q from fun x => by abel] using BD.iso B (.refl ℝ _) (p-q)
lemma five (F : Facts) (p) (b) (hb : b<5) : b/3<NC ∧ Bl (b/3) p (fun A => if b<3 then (if A=b then 3 else 0) else if A/2+3=b then wf else 0) (t5 b) := by
  obtain ⟨-,-,-,-,-,-,-,-,-,-,-,H,-⟩ := F.2.2.2.2.2.2.2.1
  --> H : ∀ b < 5, b < NB ∧ bcl b = b / 3 ∧ 2 < na b ∧ ak b 1 = 0 ∧ ak b 2 = 2 ∧ ∀ A < 3, bw b A = if b < 3 then if A = b then 3 else 0 else if A / 2 + 3 = b then wf else 0
  obtain ⟨a,e,n,x,z,w⟩ := H b hb
  --> a : b < NB;  e : bcl b = b / 3;  n : 2 < na b;  x : ak b 1 = 0;  z : ak b 2 = 2
  --> w : ∀ A < 3, bw b A = if b < 3 then if A = b then 3 else 0 else if A / 2 + 3 = b then wf else 0
  have B := block F a (by omega) n x z
  --> B : bcl b < NC ∧ Bl (bcl b) (pt (av b 1) (av b 2)) (bw b) (tr (vid b 1 2))
  rw [e] at B
  --> B : b / 3 < NC ∧ Bl (b / 3) (pt (av b 1) (av b 2)) (bw b) (tr (vid b 1 2))
  refine ⟨B.1,Bl.mv (p:=pt (av b 1) (av b 2)) ?_ (by interval_cases b <;> simp) p⟩
  --> ⊢ Bl (b / 3) (pt (av b 1) (av b 2)) … (t5 b)
  simpa only [Bl,sum3,w 0 (by simp),w 1 (by simp),w 2 (by simp),t5] using B.2
lemma near (F : Facts) {p A} (hA : A<2) (ne : p≠Ps 0 A) (h : ‖p-Ps 0 A‖^2 ≤ RN^2) : Good p := by
  obtain ⟨-,-,-,-,-,-,r,-,-,s,-,-,L,-⟩ := F.2.2.2.2.2.2.2.1
  --> r : 0 < RN;  s : sig 0 = 0
  --> L : LB ≤ Numerics.val 0 (mu 0) ((t5 0 + t5 1 + t5 2) / 3) + 16 / RN - PC 0 2 0 0 - PC 0 2 1 0
  refine ⟨0,(five F p 0 (by simp)).1,mu 0,(t5 0+t5 1+t5 2)/3,BD.sum (fun b : Fin 3 => (five F p b (by omega)).2) (fun _ => 1/3) (by simp) (by fun_prop) (by simp [kin,s]) (fun x => ?_) (by simp [Fin.sum_univ_three]; linarith),?_⟩
  --> x : Space
  --> ⊢ ∑ A ∈ range 3, Uc 0 A (‖x - Ps p A‖ ^ 2 * (1 + 2 * sig 0 ^ 2)) - mu 0 ≤ ∑ i, 1 / 3 * (∑ A ∈ range 3, (fun A => if ↑i < 3 then if A = ↑i then 3 else 0 else if A / 2 + 3 = ↑i then wf else 0) A * Uc (↑i / 3) A (‖x - Ps p A‖ ^ 2) - mu (↑i / 3))
  · simp only [sum3,Fin.sum_univ_three,s]; simp; /-> ⊢ Uc 0 0 (‖x - Ps p 0‖ ^ 2) + Uc 0 1 (‖x - Ps p 1‖ ^ 2) + Uc 0 2 (‖x - Ps p 2‖ ^ 2) ≤ 3⁻¹ * (3 * Uc 0 0 (‖x - Ps p 0‖ ^ 2) - mu 0) + 3⁻¹ * (3 * Uc 0 1 (‖x - Ps p 1‖ ^ 2) - mu 0) + 3⁻¹ * (3 * Uc 0 2 (‖x - Ps p 2‖ ^ 2) - mu 0) + mu 0 -/ linarith
  --> ⊢ LB ≤ Numerics.val 0 (mu 0) ((t5 0 + t5 1 + t5 2) / 3) + pe 0 p 0 + pe 0 p 1
  have a (A) : PC 0 2 A (‖p-Ps 0 A‖^2) ≤ PC 0 2 A 0 := by
    simp only [PCe]; /-> ⊢ ∑ k ∈ range 4, ∑ l ∈ range 4, qq 0 2 k * qq 0 A l * Cb (qs 0 2 k + qs 0 A l) (‖p - Ps 0 A‖ ^ 2) ≤ ∑ k ∈ range 4, ∑ l ∈ range 4, qq 0 2 k * qq 0 A l * Cb (qs 0 2 k + qs 0 A l) 0 -/ exact sum_le_sum fun k _ => sum_le_sum fun l _ => mul_le_mul_of_nonneg_left (Cbu _ (sq_nonneg _)) (mul_pos (qqp _ _ _) (qqp _ _ _)).le
  have z (A) : 0 ≤ 4*Zc A/‖p-Ps 0 A‖ := by have := Zcp A; /-> this : 0 < Zc A -/ positivity
  have : 16/RN ≤ 4*Zc A/‖p-Ps 0 A‖ := div_le_div₀ (by linarith [Zcp A]) (by unfold Zc; split_ifs <;> norm_num) (norm_sub_pos_iff.2 ne) (le_of_sq_le_sq h r.le)
  unfold pe; /-> ⊢ LB ≤ … + (4 * Zc 0 / ‖p - Ps 0 0‖ - PC 0 2 0 (‖p - Ps 0 0‖ ^ 2)) + (4 * Zc 1 / ‖p - Ps 0 1‖ - PC 0 2 1 (‖p - Ps 0 1‖ ^ 2)) -/ interval_cases A <;> linarith [a 0,a 1,z 0,z 1]
lemma far (F : Facts) {p} (ne : ∀ A<2, p≠Ps 0 A) (h : RF^2 ≤ ‖p-pt 0 0.31‖^2) : Good p := by
  obtain ⟨-,-,-,-,-,r,-,w0,w1,-,s,-,-,L⟩ := F.2.2.2.2.2.2.2.1
  --> r : 0 < RF;  w0 : 0 ≤ wf;  w1 : 1 ≤ wf * (1 - 4.805 * k2);  s : sig 1 = 0
  --> L : LB ≤ Numerics.val 1 (mu 1 + k2 / 2 + wf * (2 * k2) * ∑ A ∈ range 3, SU 1 A) (t5 3 + t5 4)
  obtain ⟨hc,a⟩ := five F p 3 (by simp)
  --> hc : 3 / 3 < NC
  --> a : Bl (3 / 3) p (fun A => if 3 < 3 then if A = 3 then 3 else 0 else if A / 2 + 3 = 3 then wf else 0) (t5 3)
  have b := (five F p 4 (by simp)).2
  --> b : Bl (4 / 3) p (fun A => if 4 < 3 then if A = 4 then 3 else 0 else if A / 2 + 3 = 4 then wf else 0) (t5 4)
  set o := pt 0 0.31
  have h := le_of_sq_le_sq h (norm_nonneg _)
  --> h : RF ≤ ‖p - o‖
  have p0 := r.trans_le h
  --> p0 : 0 < ‖p - o‖
  obtain ⟨v,v1,v2⟩ : ∃ v : Space, ‖v‖^2 ≤ k2 ∧ ⟪v,p-o⟫=π/2 := by
    refine ⟨(π/2/‖p-o‖^2)•(p-o),?_,by rw [real_inner_smul_left,real_inner_self_eq_norm_sq]; /-> ⊢ π / 2 / ‖p - o‖ ^ 2 * ‖p - o‖ ^ 2 = π / 2 -/ field_simp⟩
    --> ⊢ ‖(π / 2 / ‖p - o‖ ^ 2) • (p - o)‖ ^ 2 ≤ k2
    rw [norm_smul,norm_of_nonneg (by positivity),k2]; gcongr; field_simp; /-> ⊢ RF ≤ ‖p - o‖ -/ exact h
  have k0 : 0 ≤ k2 := sq_nonneg _
  refine ⟨1,hc,mu 1+k2/2+wf*(2*k2)*∑ A∈range 3, SU 1 A,_,(ims a b v ⟪v,o⟫).sc 1 zero_le_one (by fun_prop) (by simp [kin,s]) fun x => ?_,by rw [one_mul]; /-> ⊢ LB ≤ Numerics.val 1 (mu 1 + k2 / 2 + wf * (2 * k2) * ∑ A ∈ range 3, SU 1 A) (t5 3 + t5 4) + pe 1 p 0 + pe 1 p 1 -/ linarith [pe0 F (c:=1) hc two_pos (ne 0 two_pos),pe0 F (c:=1) hc one_lt_two (ne 1 one_lt_two)]⟩
  --> x : Space  ⊢ (long)
  have K (A) (u : ℝ) (y : Space) (h : ‖y‖^2 ≤ 4.805+2*u) : Uc 1 A u-wf*(2*k2)*SU 1 A ≤ wf*Uc 1 A u*cos ⟪v,y⟫^2 := by
    have a : u*Uc 1 A u ≤ SU 1 A := by
      rw [Uc,SU,mul_sum,sum_mul]; refine sum_le_sum fun e _ => ?_
      --> e : ℕ;  x✝ : e ∈ range NU  ⊢ u * (uc 1 A e * rexp (-ut 1 A e * u)) ≤ uc 1 A e / ut 1 A e * rexp (-1)
      have := ucp 1 A e; have := utp 1 A e
      --> this✝ : 0 < uc 1 A e;  this : 0 < ut 1 A e
      grw [← mul_exp_neg_le_exp_neg_one (ut 1 A e*u)]; apply le_of_eq; /-> ⊢ u * (uc 1 A e * rexp (-ut 1 A e * u)) = uc 1 A e / ut 1 A e * (ut 1 A e * u * rexp (-(ut 1 A e * u))) -/ field_simp
    have b : sin ⟪v,y⟫^2 ≤ k2*(4.805+2*u) := by grw [sin_sq_le_sq,← sq_abs,abs_real_inner_le_norm,mul_pow,v1,h]
    have := Uc0 1 A u
    --> this : 0 ≤ Uc 1 A u
    rw [cos_sq']; /-> ⊢ Uc 1 A u - wf * (2 * k2) * SU 1 A ≤ wf * Uc 1 A u * (1 - sin ⟪v, y⟫ ^ 2) -/ linear_combination (wf*Uc 1 A u)*b+(wf*2*k2)*a+Uc 1 A u*w1
  have K0 (A) (hA : A<2) := K A (‖x-Ps p A‖^2) (x-o) (by
    --> A : ℕ;  hA : A < 2  ⊢ ‖x - o‖ ^ 2 ≤ 4.805 + 2 * ‖x - Ps p A‖ ^ 2
    interval_cases A <;> simp [nsq,Fin.sum_univ_three,Ps,o,pt] <;> linarith [sq_nonneg (x 0),sq_nonneg (x 1),sq_nonneg (x 2+2.79),sq_nonneg (x 2-3.41)])
  --> K0 : ∀ A < 2, Uc 1 A (‖x - Ps p A‖ ^ 2) - wf * (2 * k2) * SU 1 A ≤ wf * Uc 1 A (‖x - Ps p A‖ ^ 2) * cos ⟪v, x - o⟫ ^ 2
  --> ⊢ (long)
  have K2 := K 2 (‖x-Ps p 2‖^2) (x-p) (by rw [Ps2]; /-> ⊢ ‖x - p‖ ^ 2 ≤ 4.805 + 2 * ‖x - p‖ ^ 2 -/ linarith [sq_nonneg ‖x-p‖])
  --> K2 : Uc 1 2 (‖x - Ps p 2‖ ^ 2) - wf * (2 * k2) * SU 1 2 ≤ wf * Uc 1 2 (‖x - Ps p 2‖ ^ 2) * cos ⟪v, x - p⟫ ^ 2
  --> ⊢ (long)
  rw [show x-p=x-o-(p-o) by abel,inner_sub_right,v2,cos_sub_pi_div_two] at K2
  --> K2 : Uc 1 2 (‖x - Ps p 2‖ ^ 2) - wf * (2 * k2) * SU 1 2 ≤ wf * Uc 1 2 (‖x - Ps p 2‖ ^ 2) * sin ⟪v, x - o⟫ ^ 2
  --> ⊢ (long)
  simp only [sum3,s,← inner_sub_right]; simp
  --> ⊢ Uc 1 0 (‖x - Ps p 0‖ ^ 2) + Uc 1 1 (‖x - Ps p 1‖ ^ 2) + Uc 1 2 (‖x - Ps p 2‖ ^ 2) ≤ (wf * Uc 1 0 (‖x - Ps p 0‖ ^ 2) + wf * Uc 1 1 (‖x - Ps p 1‖ ^ 2) - mu 1) * cos ⟪v, x - o⟫ ^ 2 + (wf * Uc 1 2 (‖x - Ps p 2‖ ^ 2) - mu 1) * sin ⟪v, x - o⟫ ^ 2 - ‖v‖ ^ 2 / 2 + (mu 1 + k2 / 2 + wf * (2 * k2) * (SU 1 0 + SU 1 1 + SU 1 2))
  linear_combination K0 0 two_pos+K0 1 one_lt_two+K2+v1/2+mu 1*sin_sq_add_cos_sq ⟪v,x-o⟫
lemma tree (F : Facts) (x z) (ne : ∀ A<2, pt x z≠Ps 0 A) (n) (hn : n<NN) (x0 : bx n 0 ≤ x) (x1 : x ≤ bx n 1) (z0 : bx n 2 ≤ z) (z1 : z ≤ bx n 3) : Good (pt x z) := by
  induction' hm : NN-n using Nat.strong_induction_on with m ih generalizing n
  --> m : ℕ
  --> ih : ∀ m_1 < m, ∀ n < NN, bx n 0 ≤ x → x ≤ bx n 1 → bx n 2 ≤ z → z ≤ bx n 3 → NN - n = m_1 → Good (pt x z)
  --> hm : NN - n = m
  rcases F.2.2.2.2.2.2.1 n hn with ⟨k,H⟩|⟨-,hA,h⟩|⟨a0,a1,b0,b1,hb,w,I,C,c0,dx,dz,R,L⟩
  --> k : kind n < 2
  --> H : ∀ s < 2, n < kid n s ∧ kid n s < NN ∧ ∀ k < 4, bx (kid n s) k = if k = 2 * kind n + 1 - s then bx (kid n 1) (2 * kind n) else bx n k
  · have K (s) (hs : s<2) := ih _ (by have := H s hs; omega) (kid n s) (H s hs).2.1 (hm:=rfl)
    --> K : ∀ s < 2, bx (kid n s) 0 ≤ x → x ≤ bx (kid n s) 1 → bx (kid n s) 2 ≤ z → z ≤ bx (kid n s) 3 → Good (pt x z)
    have E (s) (hs : s<2) := (H s hs).2.2
    --> E : ∀ s < 2, ∀ k < 4, bx (kid n s) k = if k = 2 * kind n + 1 - s then bx (kid n 1) (2 * kind n) else bx n k
    generalize bx (kid n 1) (2*kind n)=y at E
    --> y : ℝ;  E : ∀ s < 2, ∀ k < 4, bx (kid n s) k = if k = 2 * kind n + 1 - s then y else bx n k
    generalize kind n=j at E k
    --> j : ℕ;  E : ∀ s < 2, ∀ k < 4, bx (kid n s) k = if k = 2 * j + 1 - s then y else bx n k;  k : j < 2
    rcases le_total (if j=0 then x else z) y with h|h
    --> h : (if j = 0 then x else z) ≤ y
    · apply K 0 two_pos <;> rw [E _ two_pos _ (by simp)] <;> interval_cases j <;> assumption
    --> h : y ≤ if j = 0 then x else z
    · apply K 1 one_lt_two <;> rw [E _ one_lt_two _ (by simp)] <;> interval_cases j <;> assumption
  --> hA : cbk n < 2
  --> h : max (bx n 0 ^ 2) (bx n 1 ^ 2) + max ((bx n 2 - cen 2 0 (cbk n)) ^ 2) ((bx n 3 - cen 2 0 (cbk n)) ^ 2) ≤ RN ^ 2
  · have q {a x b : ℝ} (h : a ≤ x) (k : x ≤ b) : x^2 ≤ max (a^2) (b^2) := by
      rcases le_total 0 x with p|p
      --> p : 0 ≤ x
      exacts [le_max_of_le_right (by nlinarith),le_max_of_le_left (by nlinarith)]
    refine near F hA (ne _ hA) (le_trans ?_ h)
    --> ⊢ ‖pt x z - Ps 0 (cbk n)‖ ^ 2 ≤ max (bx n 0 ^ 2) (bx n 1 ^ 2) + max ((bx n 2 - cen 2 0 (cbk n)) ^ 2) ((bx n 3 - cen 2 0 (cbk n)) ^ 2)
    rw [← dsqE _ _ hA]; /-> ⊢ dsq x z (cbk n) ≤ … -/ exact add_le_add (q x0 x1) (q (by linarith) (by linarith))
  --> a0 : vx n 0 = bx n 0;  a1 : vx n 1 = bx n 1;  b0 : vz n 0 = bx n 2;  b1 : vz n 1 = bx n 3
  --> hb : cbk n < NB;  w : ∀ A < 3, bw (cbk n) A = 1
  --> I : ∀ s < 2, cx n s < na (cbk n) ∧ cz n s < na (cbk n) ∧ ak (cbk n) (cx n s) = 0 ∧ ak (cbk n) (cz n s) = 2
  --> C : cpar n 0 ^ 2 + (cpar n 1 * cpar n 2) ^ 2 ≤ 1;  c0 : 0 < ch0 n
  --> dx : vx n 1 - vx n 0 ≤ 2 * (sig (bcl (cbk n)) * ch0 n)
  --> dz : vz n 1 - vz n 0 ≤ 2 * (sig (bcl (cbk n)) * ch0 n);  R : ∀ A < 2, 0 < cpar n (3 + A)
  --> L : ∀ s < 2, ∀ t < 2, LB ≤ cval n (bcl (cbk n)) s t
  rw [← a0] at x0; rw [← a1] at x1; rw [← b0] at z0; rw [← b1] at z1
  --> x0 : vx n 0 ≤ x;  x1 : x ≤ vx n 1;  z0 : vz n 0 ≤ z;  z1 : z ≤ vz n 1
  obtain ⟨l,l0,l1,l2,l3,l4⟩ := seg x0 x1 dx
  --> l : Fin 2 → ℝ;  l0 : ∀ (i : Fin 2), 0 ≤ l i;  l1 : ∑ i, l i = 1;  l2 : ∑ i, l i * (vx n ↑i - x) = 0
  --> l3 : ∑ i, l i * (vx n ↑i - x) ^ 2 ≤ (sig (bcl (cbk n)) * ch0 n) ^ 2
  --> l4 : ∀ (i : Fin 2), (vx n ↑i - x) ^ 2 ≤ 4 * (sig (bcl (cbk n)) * ch0 n) ^ 2
  obtain ⟨k,k0,k1,k2,k3,k4⟩ := seg z0 z1 dz
  --> k : Fin 2 → ℝ;  k0 : ∀ (i : Fin 2), 0 ≤ k i;  k1 : ∑ i, k i = 1;  k2 : ∑ i, k i * (vz n ↑i - z) = 0
  --> k3 : ∑ i, k i * (vz n ↑i - z) ^ 2 ≤ (sig (bcl (cbk n)) * ch0 n) ^ 2
  --> k4 : ∀ (i : Fin 2), (vz n ↑i - z) ^ 2 ≤ 4 * (sig (bcl (cbk n)) * ch0 n) ^ 2
  have B (i : Fin 2×Fin 2) := block F hb (I _ i.1.2).1 (I _ i.2.2).2.1 (I _ i.1.2).2.2.1 (I _ i.2.2).2.2.2
  --> B : ∀ (i : Fin 2 × Fin 2), bcl (cbk n) < NC ∧ Bl (bcl (cbk n)) (pt (av (cbk n) (cx n ↑i.1)) (av (cbk n) (cz n ↑i.2))) (bw (cbk n)) (tr (vid (cbk n) (cx n ↑i.1) (cz n ↑i.2)))
  have hc := (B 0).1
  --> hc : bcl (cbk n) < NC
  obtain ⟨-,s0,s1,-⟩ := F.2.2.2.1.2.2 _ hc
  --> s0 : 0 ≤ sig (bcl (cbk n));  s1 : 2.83 * sig (bcl (cbk n)) < 1
  have X := chi _ _ _ 0.31 (cos (cpar n 2*1.55)) C
  --> X : Chi (fun x => cpar n 0 * x.ofLp 0 + cpar n 1 * (cos (cpar n 2 * (x.ofLp 2 - 0.31)) - cos (cpar n 2 * 1.55))) (fun x => cpar n 0 • ek 0 - (cpar n 1 * cpar n 2 * sin (cpar n 2 * (x.ofLp 2 - 0.31))) • ek 2) fun x => -(cpar n 1 * cpar n 2 ^ 2 * cos (cpar n 2 * (x.ofLp 2 - 0.31)))
  have S (f g : Fin 2 → ℝ) : ∑ i : Fin 2×Fin 2, l i.1*k i.2*(f i.1*g i.2)=(∑ i, l i*f i)*∑ i, k i*g i := by simp [Fintype.sum_prod_type]; /-> ⊢ l 0 * k 0 * (f 0 * g 0) + l 0 * k 1 * (f 0 * g 1) + (l 1 * k 0 * (f 1 * g 0) + l 1 * k 1 * (f 1 * g 1)) = (l 0 * f 0 + l 1 * f 1) * (k 0 * g 0 + k 1 * g 1) -/ ring
  have M (a b c d e : ℝ) : ∑ i : Fin 2×Fin 2, l i.1*k i.2*(a*(vx n i.1-x)+b*(vz n i.2-z)+c*(vx n i.1-x)*(vz n i.2-z)+d*(vx n i.1-x)^2+e*(vz n i.2-z)^2)=d*∑ i, l i*(vx n i-x)^2+e*∑ i, k i*(vz n i-z)^2 := by
    linear_combination (norm:=(simp only [Fintype.sum_prod_type,Fin.sum_univ_two]; ring)) (a*∑ i, k i)*l2+(b*∑ i, l i+c*∑ i, l i*(vx n i-x))*k2+(d*∑ i, l i*(vx n i-x)^2)*k1+(e*∑ i, k i*(vz n i-z)^2)*l1
  refine cellA X _ hc s0 s1 _ ne (fun i : Fin 2×Fin 2 => pt (vx n i.1) (vz n i.2)) (fun i => tr (vid (cbk n) (cx n i.1) (cz n i.2))) (fun i => l i.1*k i.2) (fun A => cpar n (3+A)) ((cpar n 1*cpar n 2^2)^2) (ch0 n) R (fun i => ?_) (fun i => mul_nonneg (l0 _) (k0 _)) (by simp only [Fintype.sum_prod_type,← sum_mul_sum,l1,k1,mul_one]) (fun y => ?_) c0 ?_ ?_ ?_ (fun i => ?_) (fun u => ?_) (fun u => ?_) ?_ fun i => ?_
  --> i : Fin 2 × Fin 2
  --> ⊢ BD 1 (fun x => ∑ A ∈ range 3, Uc (bcl (cbk n)) A (‖x - Ps (pt (vx n ↑i.1) (vz n ↑i.2)) A‖ ^ 2) - mu (bcl (cbk n))) (tr (vid (cbk n) (cx n ↑i.1) (cz n ↑i.2)))
  · simpa only [Bl,sum3,w 0 (by simp),w 1 (by simp),w 2 (by simp),one_mul,vx,vz] using (B i).2
  --> y : Space
  --> ⊢ (-(cpar n 1 * cpar n 2 ^ 2 * cos (cpar n 2 * (y.ofLp 2 - 0.31)))) ^ 2 ≤ (cpar n 1 * cpar n 2 ^ 2) ^ 2
  · rw [neg_sq,mul_pow _ (cos _)]; /-> ⊢ (cpar n 1 * cpar n 2 ^ 2) ^ 2 * cos (cpar n 2 * (y.ofLp 2 - 0.31)) ^ 2 ≤ (cpar n 1 * cpar n 2 ^ 2) ^ 2 -/ exact mul_le_of_le_one_right (sq_nonneg _) (cos_sq_le_one _)
  --> ⊢ ch0 n ≤ cpar n 0 * (pt x z).ofLp 0 + cpar n 1 * (cos (cpar n 2 * ((pt x z).ofLp 2 - 0.31)) - cos (cpar n 2 * 1.55))
  · refine sub_le_comm.1 ((le_abs_self _).trans ((X.l (pt ((vx n 0+vx n 1)/2) ((vz n 0+vz n 1)/2)) (pt x z)).trans (le_sqrt_of_sq_le ?_)))
    --> ⊢ ‖pt ((vx n 0 + vx n 1) / 2) ((vz n 0 + vz n 1) / 2) - pt x z‖ ^ 2 ≤ ((vx n 1 - vx n 0) ^ 2 + (vz n 1 - vz n 0) ^ 2) / 4
    rw [ptn]; /-> ⊢ ((vx n 0 + vx n 1) / 2 - x) ^ 2 + ((vz n 0 + vz n 1) / 2 - z) ^ 2 ≤ … -/ linarith only [mul_nonneg (sub_nonneg.2 x0) (sub_nonneg.2 x1),mul_nonneg (sub_nonneg.2 z0) (sub_nonneg.2 z1)]
  --> ⊢ cpar n 0 * (Ps 0 0).ofLp 0 + cpar n 1 * (cos (cpar n 2 * ((Ps 0 0).ofLp 2 - 0.31)) - cos (cpar n 2 * 1.55)) = 0
  · simp [Ps]; /-> ⊢ cpar n 1 = 0 ∨ cos (cpar n 2 * (-1.24 - 0.31)) - cos (cpar n 2 * 1.55) = 0 -/ norm_num
  --> ⊢ cpar n 0 * (Ps 0 1).ofLp 0 + cpar n 1 * (cos (cpar n 2 * ((Ps 0 1).ofLp 2 - 0.31)) - cos (cpar n 2 * 1.55)) = 0
  · simp [Ps]; /-> ⊢ cpar n 1 = 0 ∨ cos (cpar n 2 * (1.86 - 0.31)) - cos (cpar n 2 * 1.55) = 0 -/ norm_num
  --> i : Fin 2 × Fin 2  ⊢ ‖pt (vx n ↑i.1) (vz n ↑i.2) - pt x z‖ ≤ 2.83 * (sig (bcl (cbk n)) * ch0 n)
  · refine le_of_sq_le_sq ?_ (by positivity)
    --> ⊢ ‖pt (vx n ↑i.1) (vz n ↑i.2) - pt x z‖ ^ 2 ≤ (2.83 * (sig (bcl (cbk n)) * ch0 n)) ^ 2
    rw [ptn]; /-> ⊢ (vx n ↑i.1 - x) ^ 2 + (vz n ↑i.2 - z) ^ 2 ≤ (2.83 * (sig (bcl (cbk n)) * ch0 n)) ^ 2 -/ linarith only [l4 i.1,k4 i.2,sq_nonneg (sig (bcl (cbk n))*ch0 n)]
  --> u : Space  ⊢ ∑ i, l i.1 * k i.2 * ⟪pt (vx n ↑i.1) (vz n ↑i.2) - pt x z, u⟫ = 0
  · exact (sum_congr rfl fun i _ => by rw [pti]; ring).trans ((M (u 0) (u 2) 0 0 0).trans (by simp))
  --> u : Space
  --> ⊢ ∑ i, l i.1 * k i.2 * ⟪pt (vx n ↑i.1) (vz n ↑i.2) - pt x z, u⟫ ^ 2 ≤ (sig (bcl (cbk n)) * ch0 n) ^ 2 * ‖u‖ ^ 2
  · refine ((sum_congr rfl fun i _ => by rw [pti]; ring).trans (M 0 0 (2*u 0*u 2) (u 0^2) (u 2^2))).trans_le ?_
    --> ⊢ u.ofLp 0 ^ 2 * ∑ i, l i * (vx n ↑i - x) ^ 2 + u.ofLp 2 ^ 2 * ∑ i, k i * (vz n ↑i - z) ^ 2 ≤ …
    grw [l3,k3,nsq,Fin.sum_univ_three]; /-> ⊢ u.ofLp 0 ^ 2 * (sig (bcl (cbk n)) * ch0 n) ^ 2 + u.ofLp 2 ^ 2 * (sig (bcl (cbk n)) * ch0 n) ^ 2 ≤ (sig (bcl (cbk n)) * ch0 n) ^ 2 * (u.ofLp 0 ^ 2 + u.ofLp 1 ^ 2 + u.ofLp 2 ^ 2) -/ linarith only [sq_nonneg (sig (bcl (cbk n))*ch0 n*u 1)]
  --> ⊢ ∑ i, l i.1 * k i.2 * ‖pt (vx n ↑i.1) (vz n ↑i.2) - pt x z‖ ^ 2 ≤ 2 * (sig (bcl (cbk n)) * ch0 n) ^ 2
  · exact ((sum_congr rfl fun i _ => by rw [ptn]; ring).trans (M 0 0 0 1 1)).trans_le (by linarith only [l3,k3])
  --> i : Fin 2 × Fin 2
  --> ⊢ LB ≤ Numerics.val (bcl (cbk n)) (mu (bcl (cbk n)) + 4 * sig (bcl (cbk n)) ^ 2 * mj (bcl (cbk n)) ^ 4 * (cpar n 1 * cpar n 2 ^ 2) ^ 2) (tr (vid (cbk n) (cx n ↑i.1) (cz n ↑i.2))) + ∑ A ∈ range 2, pv (bcl (cbk n)) A (cpar n (3 + A)) (2 * (sig (bcl (cbk n)) * ch0 n) ^ 2) (‖pt (vx n ↑i.1) (vz n ↑i.2) - Ps 0 A‖ ^ 2)
  · exact (L _ i.1.2 _ i.2.2).trans_eq (congrArg _ (sum_congr rfl fun A hA => by rw [dsqE _ _ (mem_range.1 hA)]))
lemma allGood (F : Facts) (p : Space) (h : ∀ n∈nuclei, p≠n.2) : Good p := by
  obtain ⟨x,x0,e⟩ : ∃ x, 0 ≤ x ∧ x^2=p 0^2+p 1^2 := ⟨_,sqrt_nonneg _,sq_sqrt (by positivity)⟩
  refine goodR (q:=pt x (p 2)) ?_ (by rw [← sq_eq_sq₀ (norm_nonneg _) (norm_nonneg _)]; simp [nsq,pt,Fin.sum_univ_three,e]) rfl
  --> ⊢ Good (pt x (p.ofLp 2))
  have ne : ∀ A<2, pt x (p 2)≠Ps 0 A := fun A hA q => by
    --> A : ℕ;  hA : A < 2;  q : pt x (p.ofLp 2) = Ps 0 A  ⊢ False
    have : ‖p-Ps 0 A‖^2=‖pt x (p 2)-Ps 0 A‖^2 := by interval_cases A <;> simp [nsq,pt,Ps,Fin.sum_univ_three,e]
    exact h (Zc A,Ps 0 A) (by interval_cases A <;> simp [nuclei,Zc,Ps]) (by simpa [q,sub_eq_zero] using this)
  obtain ⟨n,a,b,c,d,r,-⟩ := F.2.2.2.2.2.2.2.1
  --> n : 0 < NN;  a : bx 0 0 ≤ 0;  b : RF ≤ bx 0 1;  c : bx 0 2 ≤ 0.31 - RF;  d : 0.31 + RF ≤ bx 0 3
  --> r : 0 < RF
  rcases le_or_gt (RF^2) (‖pt x (p 2)-pt 0 0.31‖^2) with k|k
  --> k : RF ^ 2 ≤ ‖pt x (p.ofLp 2) - pt 0 0.31‖ ^ 2
  · exact far F ne k
  --> k : ‖pt x (p.ofLp 2) - pt 0 0.31‖ ^ 2 < RF ^ 2
  rw [ptn] at k
  --> k : (x - 0) ^ 2 + (p.ofLp 2 - 0.31) ^ 2 < RF ^ 2
  have u := abs_le_of_sq_le_sq' (show x^2 ≤ RF^2 by linarith [sq_nonneg (p 2-0.31)]) r.le
  --> u : -RF ≤ x ∧ x ≤ RF
  have v := abs_le_of_sq_le_sq' (show (p 2-0.31)^2 ≤ RF^2 by linarith [sq_nonneg x]) r.le
  --> v : -RF ≤ p.ofLp 2 - 0.31 ∧ p.ofLp 2 - 0.31 ≤ RF
  apply tree F _ _ ne 0 n <;> linarith [u.2,v.1,v.2]
end
section
open Numerics
def v3 (f : ℕ → ℝ) : Space := WithLp.toLp 2 fun k => f k
lemma v3n (f : ℕ → ℝ) (y : Space) (g : ℕ → ℝ) (h : ∀ k : Fin 3, g k=y k) : ∑ k∈range 3, (f k-g k)^2=‖v3 f-y‖^2 := by simp [nsq,sum_range,v3,h]
def gb (p : ℕ) := ga (ha p) (v3 (hx p))
lemma gbd (p) {n} : ContDiff ℝ n (gb p) := (contDiff_const.mul ((contDiff_id.sub contDiff_const).norm_sq ℝ)).exp
lemma hsp (p q) : 0< hs p q := by unfold hs ha; /-> ⊢ 0 < 1 / (rexp (hl p) + rexp (hl q)) -/ positivity
lemma gbm (p q x) : gb p x*gb q x=hS p q*de (hs p q) (‖x-v3 (hP p q)‖^2) := by
  have := hsp p q
  --> this : 0 < hs p q
  rw [gb,gb,gam (a:=ha p) (b:=ha q) (exp_pos _) (exp_pos _),deg,hS,v3n _ (v3 (hx q)) _ fun _ => rfl,mul_assoc,mul_div_cancel₀ _ (by positivity)]
  --> ⊢ rexp (-(ha p * ha q / (ha p + ha q)) * ‖v3 (hx p) - v3 (hx q)‖ ^ 2) * ga (ha p + ha q) ((ha p + ha q)⁻¹ • (ha p • v3 (hx p) + ha q • v3 (hx q))) x = rexp (-(ha p * ha q / (ha p + ha q)) * ‖v3 (hx p) - v3 (hx q)‖ ^ 2) * ga (hs p q)⁻¹ (v3 (hP p q)) x
  congr 2
  --> ⊢ ha p + ha q = (hs p q)⁻¹
  · simp [hs]
  --> ⊢ (ha p + ha q)⁻¹ • (ha p • v3 (hx p) + ha q • v3 (hx q)) = v3 (hP p q)
  · ext k; simp [v3,hP]; /-> k : Fin 3  ⊢ (ha p + ha q)⁻¹ * (ha p * hx p ↑k) + (ha p + ha q)⁻¹ * (ha q * hx q ↑k) = (ha p * hx p ↑k + ha q * hx q ↑k) / (ha p + ha q) -/ ring
lemma gbS (p q) : HI (fun x => gb p x*gb q x) (hS p q) := by
  have := hsp p q
  --> this : 0 < hs p q
  exact ((HI.o (gai (inv_pos.2 this) (v3 (hP p q)))).m (hS p q/√(π*hs p q)^3)).c (fun x => by rw [gbm,deg]; ring) (by rw [gaI,div_inv_eq_mul]; /-> ⊢ hS p q = hS p q / √(π * hs p q) ^ 3 * √(π * hs p q) ^ 3 -/ field_simp)
lemma gbT (p q) : HI (fun x => ∑ k, Dk k (gb p) x*Dk k (gb q) x) (hT p q) := by
  let f (p) := fo (prim 0 fun k => ⟨0,hl p,hx p k⟩)
  have e (p) : gb p=(f p).1 := funext fun x => gap _ _ _
  simp only [e]
  --> ⊢ HI (fun x => ∑ x_1, Dk x_1 (↑(f p)) x * Dk x_1 (↑(f q)) x) (hT p q)
  refine (HI.s univ fun k => .o ((Hd (f p) k).i (Hd (f q) k))).c (fun _ => rfl) ?_
  --> ⊢ hT p q = ∑ i, ∫ (x : Space), Dk i (↑(f p)) x * Dk i (↑(f q)) x
  have := KFe 0 (f p) (f q)
  --> this : ((KF 0) (f p)) (f q) = (1 / 2 * ∑ k, ∫ (x : Space), Dk k (↑(f p)) x * Dk k (↑(f q)) x) + 0 * ∫ (x : Space), ↑(f p) x * ↑(f q) x
  rw [primK] at this
  --> this : ∑ d, ∏ k, ZI 0 (if k = d then 1 else 0) 0 { i := 0, l := hl p, X := hx p ↑k } { i := 0, l := hl q, X := hx q ↑k } = …
  simp only [ZIe] at this
  --> this : ∑ x, ∏ x_1, Z1 (if x_1 = x then 1 else 0) 0 0 0 (rexp (hl p)) (hx p ↑x_1) 0 (rexp (hl q)) (hx q ↑x_1) = …
  simp only [hT,sum_range,prod_range,Fin.val_inj,ha]; /-> ⊢ 2 * ∑ x, ∏ x_1, Z1 (if x_1 = x then 1 else 0) 0 0 0 (rexp (hl p)) (hx p ↑x_1) 0 (rexp (hl q)) (hx q ↑x_1) = … -/ linarith
def co (c : ℕ → ℝ) (x : Space) := ∑ p∈range hn, c p*gb p x
def bi (m : ℕ → ℕ → ℝ) (c d : ℕ → ℝ) := ∑ p∈range hn, c p*∑ q∈range hn, d q*m p q
lemma HI.bi {α : Type} [MeasureSpace α] {f : ℕ → ℕ → α → ℝ} {m : ℕ → ℕ → ℝ} (h : ∀ p q, HI (f p q) (m p q)) (c d) : HI (fun x => bi (f · · x) c d) (bi m c d) := .s _ fun p => (HI.s _ fun q => (h p q).m _).m _
lemma bim (f g c d : ℕ → ℝ) : bi (fun p q => f p*g q) c d=(∑ p∈range hn, c p*f p)*∑ p∈range hn, d p*g p := by simp only [bi,mul_left_comm (d _),← mul_sum,sum_mul,mul_assoc]
lemma bir (m c d) (r : ℝ) : bi (fun p q => m p q*r) c d=bi m c d*r := by simp only [bi,sum_mul,mul_assoc]
lemma bil (m c d) (r : ℝ) : bi (fun p q => r*m p q) c d=r*bi m c d := by simp only [mul_comm r,bir]
lemma bia (m n c d) : bi (fun p q => m p q+n p q) c d=bi m c d+bi n c d := by simp only [bi,mul_add,sum_add_distrib]
lemma hSs (p q) : hS p q=hS q p := (gbS p q).2.symm.trans (by simpa only [mul_comm] using (gbS q p).2)
lemma bis (c d) : bi hS c d=bi hS d c := by simp only [bi,mul_sum]; rw [sum_comm]; /-> ⊢ ∑ y ∈ range hn, ∑ x ∈ range hn, c x * (d y * hS x y) = ∑ x ∈ range hn, ∑ i ∈ range hn, d x * (c i * hS x i) -/ exact sum_congr rfl fun _ _ => sum_congr rfl fun _ _ => by rw [hSs]; /-> x✝³ : ℕ;  x✝² : x✝³ ∈ range hn;  x✝¹ : ℕ;  x✝ : x✝¹ ∈ range hn  ⊢ c x✝¹ * (d x✝³ * hS x✝³ x✝¹) = d x✝³ * (c x✝¹ * hS x✝³ x✝¹) -/ ring
def biL (c : ℕ → ℝ) : (ℕ → ℝ) →ₗ[ℝ] ℝ := ⟨⟨bi hS c,fun a b => by simp [bi,add_mul,mul_add,sum_add_distrib]⟩,fun r a => by simp [bi,mul_assoc,mul_left_comm _ r,← mul_sum]⟩
lemma GS (s) (h : ∀ o<7, 0< hN s o) (o) : o<7 → ∀ j< o, bi hS (hG s j) (hG s o)=0 := by
  induction' o using Nat.strong_induction_on with o ih
  --> ih : ∀ m < o, m < 7 → ∀ j < m, bi hS (hG s j) (hG s m) = 0
  intro ho j hj
  --> ho : o < 7;  j : ℕ;  hj : j < o
  have e : hG s o=h0 (7*s+o)-∑ k∈range o, (bi hS (hG s k) (h0 (7*s+o))/hN s k)•hG s k := by ext m; rw [hG]; /-> m : ℕ  ⊢ h0 (7 * s + o) m - ∑ j ∈ range o, ((∑ p ∈ range hn, hG s j p * ∑ q ∈ range hn, h0 (7 * s + o) q * hS p q) / ∑ p ∈ range hn, hG s j p * ∑ q ∈ range hn, hG s j q * hS p q) * hG s j m = (h0 (7 * s + o) - …) m -/ simp [bi,hN]
  change biL _ _=0
  --> ⊢ (biL (hG s j)) (hG s o) = 0
  rw [e,map_sub,map_sum,sum_eq_single_of_mem j (mem_range.2 hj),map_smul,sub_eq_zero]
  --> ⊢ (biL (hG s j)) (h0 (7 * s + o)) = (bi hS (hG s j) (h0 (7 * s + o)) / hN s j) • (biL (hG s j)) (hG s j)
  · exact (div_mul_cancel₀ _ (h j (by omega)).ne').symm
  --> ⊢ ∀ b ∈ range o, b ≠ j → (biL (hG s j)) ((bi hS (hG s b) (h0 (7 * s + o)) / hN s b) • hG s b) = 0
  intro k hk n
  --> k : ℕ;  hk : k ∈ range o;  n : k ≠ j
  --> ⊢ (biL (hG s j)) ((bi hS (hG s k) (h0 (7 * s + o)) / hN s k) • hG s k) = 0
  rw [mem_range] at hk; rw [map_smul]; refine smul_eq_zero_of_right _ ?_
  --> hk : k < o  ⊢ (biL (hG s j)) (hG s k) = 0
  rcases n.lt_or_gt with l|l
  --> l : k < j
  exacts [(bis _ _).trans (ih j hj (by omega) k l),ih k hk (by omega) j l]
lemma gbJ (p q r s) : HI (fun z : Space×Space => gb p z.1*gb q z.1*(gb r z.2*gb s z.2*(1/‖z.2-z.1‖))) (hE (max p q) (min p q) (max r s) (min r s)) := by
  have m (p q x) : gb (max p q) x*gb (min p q) x=gb p x*gb q x := by rcases le_total p q with h|h <;> simp [h,mul_comm]
  simp only [← m p q,← m r s]; rw [hE,if_pos ⟨min_le_max,min_le_max⟩]
  --> ⊢ HI (fun z => gb (max p q) z.1 * gb (min p q) z.1 * (gb (max r s) z.2 * gb (min r s) z.2 * (1 / ‖z.2 - z.1‖))) (eri (max p q) (min p q) (max r s) (min r s))
  generalize max p q=a,min p q=b,max r s=c,min r s=d
  --> a b c d : ℕ
  --> ⊢ HI (fun z => gb a z.1 * gb b z.1 * (gb c z.2 * gb d z.2 * (1 / ‖z.2 - z.1‖))) (eri a b c d)
  have e := CbC2 (hsp a b) (hsp c d) (v3 (hP a b)) (v3 (hP c d))
  --> e : ∫ (z : Space × Space), de (hs a b) (‖z.1 - v3 (hP a b)‖ ^ 2) * (de (hs c d) (‖z.2 - v3 (hP c d)‖ ^ 2) * (1 / ‖z.2 - z.1‖)) = Cb (hs a b + hs c d) (‖v3 (hP a b) - v3 (hP c d)‖ ^ 2)
  have P := add_pos (hsp a b) (hsp c d)
  --> P : 0 < hs a b + hs c d
  exact (HI.m ⟨.of_integral_ne_zero (e.trans_ne (Cbp P _).ne'),e⟩ (hS a b*hS c d)).c (fun z => by simp only [gbm]; ring) (by rw [eri,cbE P,v3n _ (v3 (hP c d)) _ fun _ => rfl])
lemma upper (F : Facts) {c} (h : hEn< c) : ∃ φ, (Mol (v3 hp)).IsState φ ∧ (Mol (v3 hp)).energy φ< c := by
  have P := F.2.2.2.2.1.2
  --> P : ∀ s < 2, ∀ o < 7, 0 < hN s o
  have ce (A) (k : Fin 3) : cen k (hp k) A=Ps (v3 hp) A k := cenE (v3 hp) A k
  have se (a b : Fin 14) : sm a b ↔ a.1/7=b.1/7 := by unfold sm; /-> ⊢ (↑a < 7 ↔ ↑b < 7) ↔ ↑a / 7 = ↑b / 7 -/ omega
  refine slater _ (fun a => co (hC a)) (fun a => .sum fun p _ => contDiff_const.mul (gbd p)) (fun a b => bi hT (hC a) (hC b)) (fun a b => bi hU (hC a) (hC b)) (fun a b c d => hJ a b c d) (fun a b s => ?_) (fun a b => ?_) (fun a b => ?_) (fun a b c d => ?_) (lt_of_eq_of_lt ?_ h)
  --> a b : Fin 14;  s : sm a b  ⊢ HI (fun x => co (hC ↑a) x * co (hC ↑b) x) (if a = b then 1 else 0)
  · refine (HI.bi gbS (hC a) (hC b)).c (fun x => (bim _ _ _ _).symm) ?_
    --> ⊢ (if a = b then 1 else 0) = bi hS (hC ↑a) (hC ↑b)
    rw [se] at s
    --> s : ↑a / 7 = ↑b / 7
    have e : bi hS (hC a) (hC b)=bi hS (hG (a/7) (a%7)) (hG (b/7) (b%7))/(√(hN (a/7) (a%7))*√(hN (b/7) (b%7))) := by
      simp only [bi,hC,mul_sum,sum_div]; /-> ⊢ ∑ p ∈ range hn, ∑ i ∈ range hn, 1 / √(hN (↑a / 7) (↑a % 7)) * hG (↑a / 7) (↑a % 7) p * (1 / √(hN (↑b / 7) (↑b % 7)) * hG (↑b / 7) (↑b % 7) i * hS p i) = ∑ x ∈ range hn, ∑ i ∈ range hn, hG (↑a / 7) (↑a % 7) x * (hG (↑b / 7) (↑b % 7) i * hS x i) / … -/ exact sum_congr rfl fun _ _ => sum_congr rfl fun _ _ => by ring
    have P := P (b/7) (by omega)
    --> P : ∀ o < 7, 0 < hN (↑b / 7) o
    rw [e,s]; split_ifs with n
    --> n : a = b
    --> ⊢ 1 = bi hS (hG (↑b / 7) (↑a % 7)) (hG (↑b / 7) (↑b % 7)) / (√(hN (↑b / 7) (↑a % 7)) * √(hN (↑b / 7) (↑b % 7)))
    · have := P (b%7) (by omega)
      --> this : 0 < hN (↑b / 7) (↑b % 7)
      rw [n,mul_self_sqrt this.le]; /-> ⊢ 1 = bi hS (hG (↑b / 7) (↑b % 7)) (hG (↑b / 7) (↑b % 7)) / hN (↑b / 7) (↑b % 7) -/ exact (div_self this.ne').symm
    --> n : ¬a = b
    --> ⊢ 0 = bi hS (hG (↑b / 7) (↑a % 7)) (hG (↑b / 7) (↑b % 7)) / (√(hN (↑b / 7) (↑a % 7)) * √(hN (↑b / 7) (↑b % 7)))
    rcases (by omega : a.1%7< b.1%7 ∨ b.1%7< a.1%7) with l|l
    --> l : ↑a % 7 < ↑b % 7
    · rw [GS _ P _ (by omega) _ l,zero_div]
    --> l : ↑b % 7 < ↑a % 7
    · rw [bis,GS _ P _ (by omega) _ l,zero_div]
  --> a b : Fin 14  ⊢ HI (fun x => ∑ k, Dk k (co (hC ↑a)) x * Dk k (co (hC ↑b)) x) (bi hT (hC ↑a) (hC ↑b))
  · refine (HI.bi gbT _ _).cf fun x => ?_
    --> x : Space  ⊢ … = bi (fun x1 x2 => ∑ k, Dk k (gb x1) x * Dk k (gb x2) x) (hC ↑a) (hC ↑b)
    unfold co; /-> ⊢ ∑ k, Dk k (fun x => ∑ p ∈ range hn, hC (↑a) p * gb p x) x * Dk k (fun x => ∑ p ∈ range hn, hC (↑b) p * gb p x) x = … -/ simp only [Fin.sum_univ_three,bia,bim,Dks _ _ _ fun p => gbd p]
  --> a b : Fin 14
  --> ⊢ HI (fun x => ∑ A ∈ range 3, Zc A * (co (hC ↑a) x * co (hC ↑b) x * (1 / ‖x - Ps (v3 hp) A‖))) (bi hU (hC ↑a) (hC ↑b))
  · refine (HI.bi (f:=fun p q x => ∑ A∈range 3, Zc A*(gb p x*gb q x*(1/‖x-Ps (v3 hp) A‖))) (fun p q => .s _ fun A => ?_) _ _).cf fun x => by simp only [sum3,bia,bil,bir,bim,co]
    --> p q A : ℕ
    --> ⊢ HI (fun x => Zc A * (gb p x * gb q x * (1 / ‖x - Ps (v3 hp) A‖))) (zc A * (hS p q * cb (hs p q) (∑ k ∈ range 3, (hP p q k - cen k (hp k) A) ^ 2)))
    rw [zcE,cbE (hsp p q),v3n _ _ _ (ce A)]
    --> ⊢ HI … (Zc A * (hS p q * Cb (hs p q) (‖v3 (hP p q) - Ps (v3 hp) A‖ ^ 2)))
    exact ((HI.m ⟨CbC1i (hsp p q) _ _,CbC1 (hsp p q) _ _⟩ _).m _).cf fun x => by rw [gbm]; /-> x : Space  ⊢ Zc A * (hS p q * de (hs p q) (‖x - v3 (hP p q)‖ ^ 2) * (1 / ‖x - Ps (v3 hp) A‖)) = Zc A * (hS p q * (de (hs p q) (‖x - v3 (hP p q)‖ ^ 2) * (1 / ‖x - Ps (v3 hp) A‖))) -/ ring
  --> h : hEn < c✝;  a b c d : Fin 14
  --> ⊢ HI (fun z => co (hC ↑a) z.1 * co (hC ↑b) z.1 * (co (hC ↑c) z.2 * co (hC ↑d) z.2 * (1 / ‖z.2 - z.1‖))) (hJ ↑a ↑b ↑c ↑d)
  · exact (HI.bi (fun p q => HI.bi (gbJ p q) (hC c) (hC d)) (hC a) (hC b)).cf fun z => by simp only [bil,bir,bim,co]
  --> ⊢ 1 / 2 * ∑ a, bi hT (hC ↑a) (hC ↑a) - ∑ a, bi hU (hC ↑a) (hC ↑a) + 1 / 2 * ∑ a, ∑ b, (hJ ↑a ↑a ↑b ↑b - if sm a b then hJ ↑a ↑b ↑b ↑a else 0) + ∑ A ∈ range 3, ∑ B ∈ range A, Zc A * Zc B / ‖Ps (v3 hp) A - Ps (v3 hp) B‖ = hEn
  rw [hEn]; refine congrArg₂ _ ?_ (sum_congr rfl fun A _ => sum_congr rfl fun B _ => ?_)
  --> ⊢ … = 1 / 2 * ∑ a ∈ range 14, ∑ p ∈ range hn, hC a p * ∑ q ∈ range hn, hC a q * hT p q - ∑ a ∈ range 14, ∑ p ∈ range hn, hC a p * ∑ q ∈ range hn, hC a q * hU p q + 1 / 2 * ∑ a ∈ range 14, ∑ b ∈ range 14, (hJ a a b b - if a / 7 = b / 7 then hJ a b b a else 0)
  · simp only [sum_range (n:=14),bi,se]
  --> A : ℕ;  x✝¹ : A ∈ range 3;  B : ℕ;  x✝ : B ∈ range A
  --> ⊢ … = zc A * zc B / √(∑ k ∈ range 3, (cen k (hp k) A - cen k (hp k) B) ^ 2)
  · rw [zcE,zcE,← sqrt_sq (norm_nonneg _),nsq,sum_range]; /-> ⊢ Zc A * Zc B / √(∑ k, (Ps (v3 hp) A - Ps (v3 hp) B).ofLp k ^ 2) = Zc A * Zc B / √(∑ i, (cen (↑i) (hp ↑i) A - cen (↑i) (hp ↑i) B) ^ 2) -/ simp [ce]
end
section
open Numerics
lemma both (F : Facts) {l u : ℝ} (a : l ≤ LB) (b : hEn< u) (l0 : l ≤ 0) : Claim l ∧ ¬Claim u := by
  have L (p) (h : ∀ n∈nuclei, p≠n.2) : ∀ e∈(Mol p).energy '' {ψ | (Mol p).IsState ψ}, l ≤ e := by
    rintro _ ⟨ψ,s,rfl⟩; /-> ψ : (Fin 14 → Space) → ℝ;  s : ψ ∈ {ψ | (Mol p).IsState ψ}  ⊢ l ≤ (Mol p).energy ψ -/ exact a.trans (good F (allGood F p h) ψ s)
  have Q : ∀ e∈(fun p => (Mol p).groundEnergy) '' {p | ∀ n∈nuclei, p≠n.2}, l ≤ e := by
    rintro _ ⟨p,h,rfl⟩; /-> p : Space;  h : p ∈ {p | ∀ n ∈ nuclei, p ≠ n.2}  ⊢ l ≤ (fun p => (Mol p).groundEnergy) p -/ exact Real.le_sInf (L p h) l0
  obtain ⟨φ,s,e⟩ := upper F b
  --> φ : (Fin 14 → Space) → ℝ;  s : (Mol (v3 hp)).IsState φ;  e : (Mol (v3 hp)).energy φ < u
  have h : ∀ n∈nuclei, v3 hp≠n.2 := fun n hn e => F.2.2.2.2.1.1.ne' (by
    --> n : ℝ × Space;  hn : n ∈ nuclei;  e : v3 hp = n.2  ⊢ hp 0 = 0
    have := congrArg (fun x : Space => x 0) e
    --> this : (v3 hp).ofLp 0 = n.2.ofLp 0
    simp [nuclei] at hn; /-> hn : n = (6, !₂[0, 0, -1.24]) ∨ n = (4, !₂[0, 0, 1.86]) -/ rcases hn with rfl|rfl <;> simpa [v3] using this)
  exact ⟨Real.le_sInf Q l0,not_le.2 (((csInf_le ⟨l,Q⟩ ⟨_,h,rfl⟩).trans (csInf_le ⟨l,L _ h⟩ ⟨φ,s,rfl⟩)).trans_lt e)⟩
end
theorem main : Facts → Claim (-77.7446) ∧ ¬Claim (-66.9789) :=
  fun F => both F F.2.2.2.2.2.2.2.2.1.2 F.2.2.2.2.2.2.2.2.1.1 (by norm_num)
```
